# Capacity of a channel that inserts random bits: a lower bound proved in Lean

## Problem

A channel passes on each bit that is sent, and after each, independently with probability 1/8, inserts one uniformly random bit. The receiver isn't told which bits were inserted. The number is the capacity in bits per bit sent: the limit of the greatest mutual information between n input bits and the output, divided by n.

## Result

The exact value is at least 0.601794790720. This result is probabilistic: some of the numerical facts use random numbers, and the proof shows that the chance of a false bound passing is at most 10⁻⁹.

## The claim in Lean 4

```lean
import Mathlib

namespace Problem

noncomputable section

/-- The probability of receiving the second word when the first is sent. -/
def channel : List Bool → List Bool → ℝ
  | [], y => if y = [] then 1 else 0
  | _ :: _, [] => 0
  | a :: x, b :: y =>
    if a = b then 7 / 8 * channel x y + (if y = [] then 0 else 1 / 16 * channel x y.tail) else 0

/-- The mutual information between an input with law `p` and the output, which has `m ≤ 2 * n` bits. -/
def information (n : ℕ) (p : (Fin n → Bool) → ℝ) : ℝ :=
  ∑ m ∈ Finset.range (2 * n + 1), ∑ y : Fin m → Bool,
    let W := fun x : Fin n → Bool => channel (List.ofFn x) (List.ofFn y)
    ∑ x, p x * W x * Real.logb 2 (W x / ∑ x', p x' * W x')

def blockCapacity (n : ℕ) : ℝ := sSup (information n '' stdSimplex ℝ (Fin n → Bool))

end

end Problem

noncomputable def value : ℝ :=
  Filter.limsup (fun n : ℕ => Problem.blockCapacity n / (n : ℝ)) Filter.atTop

def Lower (b : ℝ) : Prop := b ≤ value

def Upper (b : ℝ) : Prop := value ≤ b
```

## Numerical facts

The proof assumes some finite numerical facts, as the proposition `Facts`, with their definitions in the namespace `Numerics`. They were checked in ball arithmetic by a generated program, which isn't shown.

Some assertions are random. `Passes d` says that those hold for a draw `d` of independent uniform numbers, whose law is `Chance.law`. Of them, `Facts` says only that they hold with probability above 10⁻⁹.

## Proof

Comments that start with `-->` or `/->` are Lean's own output: what is new in the first goal and its hypotheses before the next tactic, apart from very long entries. In them, … is a subterm that hasn't changed since that goal or hypothesis was last shown.

```lean
set_option structureDiamondWarning false in
class Lo.Log.Ok : Prop  where
  «lo_log» : (∀ «i» : ℕ, «i» < (65536 : ℕ) → ((|((Nat.cast (Numerics.«lo_L» («i» + (1 : ℕ))) : ℝ) - ((72057594037927936 : ℝ) * (Real.log (Nat.cast («i» + (1 : ℕ)) : ℝ))))|) ≤ (2 : ℝ)))
  «lo_normal» : (∀ «t» : ℕ, «t» < (65536 : ℕ) → ((«t» = (0 : ℕ)) ∨ ((32768 : ℕ) ≤ («t» * (Numerics.«lo_mu» «t»)))))
  «lo_enough» : ((16500 : ℕ) ≤ Numerics.«lo_slack»)

set_option structureDiamondWarning false in
class Lo.Hmm.Ok : Prop extends toLoLog : Lo.Log.Ok where
  «lo_balance» : (∀ «j» : ℕ, «j» < Numerics.«lo_D» → (((0 : ℕ) < (Numerics.«lo_pi» «j»)) ∧ ((∑ «i» ∈ Finset.range Numerics.«lo_D», ((Numerics.«lo_flow» (0 : ℕ) «i» «j») + (Numerics.«lo_flow» (1 : ℕ) … (the rest restates the numerics in Lean)

set_option structureDiamondWarning false in
class Lo.Out.Ok : Prop extends toLoHmm : Lo.Hmm.Ok where

set_option structureDiamondWarning false in
class Lo.Flow.Ok : Prop extends toLoHmm : Lo.Hmm.Ok where

set_option structureDiamondWarning false in
class Lo.Rows.Ok : Prop extends toLoFlow : Lo.Flow.Ok where
  «lo_items» : (∀ «r» : ℕ, «r» < Numerics.«lo_R» → (∀ «e» : ℕ, «e» < (Numerics.«lo_len» «r») → (((Numerics.«lo_item» ((Numerics.«lo_begin» «r») + «e»)) % (4096 : ℕ)) < Numerics.«lo_D»)))
  … (the rest restates the numerics in Lean)

set_option structureDiamondWarning false in
class Lo.Guide.Ok : Prop extends toLoRows : Lo.Rows.Ok where

set_option structureDiamondWarning false in
class Lo.Walk.Ok : Prop extends toLoGuide : Lo.Guide.Ok where

set_option structureDiamondWarning false in
class Lo.Graph.Ok : Prop extends toLoWalk : Lo.Walk.Ok, toLoFlow : Lo.Flow.Ok where
  «lo_positive» : (((0 : ℕ) < Numerics.«lo_Q») ∧ (((0 : ℝ) < Numerics.«lo_unit») ∧ ((∀ «v» : ℕ, «v» < Numerics.«lo_S» → ((0 : ℝ) < (Numerics.«lo_mass» «v»))) ∧ (∀ «c» : ℕ, … (the rest restates the numerics in Lean)

set_option structureDiamondWarning false in
class Lo.Num.Ok : Prop extends toLoOut : Lo.Out.Ok, toLoGraph : Lo.Graph.Ok where

theorem Facts.ok (h : Facts) : Lo.Num.Ok := …  -- left out, as it's much like another proof

theorem Facts.chance (h : Facts) : (1 : ℝ) / 10 ^ 9 < Chance.law.real {d | Passes d} := h.2.2.2.2.2.2.2.2.2.2.2.2.2.2.2.2.2.1

section -- Base.Words


/-! Binary words and sums over them. In the difference alphabet `false` is S and `true` is D. -/

namespace Base
open Finset

abbrev Word := List Bool

/-- The words of length `n`. -/
def words (n : ℕ) : Finset Word :=
  (univ : Finset (Fin n → Bool)).map ⟨List.ofFn, List.ofFn_injective⟩

@[simp] theorem mem_words {n : ℕ} {w : Word} : w ∈ words n ↔ w.length = n := by
  simp only [words, mem_map, mem_univ, true_and, Function.Embedding.coeFn_mk]
  --> ⊢ (∃ a, List.ofFn a = w) ↔ List.length w = n
  constructor
  --> ⊢ (∃ a, List.ofFn a = w) → List.length w = n
  · rintro ⟨a, rfl⟩; /-> a : Fin n → Bool  ⊢ (List.ofFn a).length = n -/ simp
  --> ⊢ List.length w = n → ∃ a, List.ofFn a = w
  · rintro rfl; /-> ⊢ ∃ a, List.ofFn a = w -/ exact ⟨w.get, List.ofFn_get w⟩

/-- The words of length below `n`. -/
def wordsLt (n : ℕ) : Finset Word := (range n).biUnion words

@[simp] theorem mem_wordsLt {n : ℕ} {w : Word} : w ∈ wordsLt n ↔ w.length < n := by
  simp [wordsLt]

@[simp] theorem words_zero : words 0 = {[]} := by ext; simp

@[simp] theorem card_words (n : ℕ) : (words n).card = 2 ^ n := by simp [words]

variable {M : Type*} [AddCommMonoid M]

theorem sum_ofFn (n : ℕ) (f : Word → M) :
    ∑ x : Fin n → Bool, f (List.ofFn x) = ∑ x ∈ words n, f x := by
  simp [words]

theorem sum_wordsLt (n : ℕ) (f : Word → M) :
    ∑ w ∈ wordsLt n, f w = ∑ m ∈ range n, ∑ w ∈ words m, f w :=
  sum_biUnion fun a _ b _ h => disjoint_left.2 fun w ha hb =>
    h ((mem_words.1 ha).symm.trans (mem_words.1 hb))

theorem sum_words_add (m n : ℕ) (f : Word → M) :
    ∑ w ∈ words (m + n), f w = ∑ u ∈ words m, ∑ v ∈ words n, f (u ++ v) := …  -- left out, as it's much like another proof

theorem sum_words_one (f : Word → M) : ∑ w ∈ words 1, f w = f [false] + f [true] := by
  rw [show words 1 = {[false], [true]} by ext; /-> a✝ : Word  ⊢ a✝ ∈ words 1 ↔ a✝ ∈ {[false], [true]} -/ simp [List.length_eq_one_iff]]
  --> ⊢ ∑ w ∈ {[false], [true]}, f w = f [false] + f [true]
  simp

theorem sum_words_cons (n : ℕ) (f : Word → M) :
    ∑ w ∈ words (n + 1), f w = ∑ w ∈ words n, (f (false :: w) + f (true :: w)) := by
  rw [add_comm, sum_words_add, sum_words_one, sum_add_distrib]; /-> ⊢ ∑ v ∈ words n, f ([false] ++ v) + ∑ v ∈ words n, f ([true] ++ v) = ∑ x ∈ words n, f (false :: x) + ∑ x ∈ words n, f (true :: x) -/ rfl

theorem sum_words_snoc (n : ℕ) (f : Word → M) :
    ∑ w ∈ words (n + 1), f w = ∑ w ∈ words n, (f (w ++ [false]) + f (w ++ [true])) := by
  simp only [sum_words_add n 1, sum_words_one]

theorem sum_words_comp {g : Word → Word} (inj : g.Injective) (len : ∀ w, (g w).length = w.length)
    (n : ℕ) (f : Word → M) : ∑ w ∈ words n, f (g w) = ∑ w ∈ words n, f w := by
  rw [← sum_image inj.injOn]
  --> ⊢ ∑ x ∈ image g (words n), f x = ∑ w ∈ words n, f w
  congr 1
  --> ⊢ image g (words n) = words n
  refine eq_of_subset_of_card_le (image_subset_iff.2 fun w h => ?_) (card_image_of_injective _ inj).ge
  --> w : Word;  h : w ∈ words n  ⊢ g w ∈ words n
  simpa [len] using h

theorem sum_words_reverse (n : ℕ) (f : Word → M) :
    ∑ w ∈ words n, f w.reverse = ∑ w ∈ words n, f w :=
  sum_words_comp List.reverse_injective (by simp) n f

/-- The number whose binary digits are `w`, lowest first. -/
def enc : Word → ℕ
  | [] => 0
  | c :: w => c.toNat + 2 * enc w

/-- The lowest `n` binary digits of `i`, lowest first. -/
def dec : ℕ → ℕ → Word
  | 0, _ => []
  | n + 1, i => decide (i % 2 = 1) :: dec n (i / 2)

@[simp] theorem enc_nil : enc [] = 0 := rfl

@[simp] theorem enc_cons_mod (c : Bool) (w : Word) : enc (c :: w) % 2 = c.toNat := by
  have := c.toNat_le; rw [enc]; /-> this : c.toNat ≤ 1  ⊢ (c.toNat + 2 * enc w) % 2 = c.toNat -/ omega

@[simp] theorem enc_cons_div (c : Bool) (w : Word) : enc (c :: w) / 2 = enc w := by
  have := c.toNat_le; rw [enc]; /-> this : c.toNat ≤ 1  ⊢ (c.toNat + 2 * enc w) / 2 = enc w -/ omega

theorem enc_lt (w : Word) : enc w < 2 ^ w.length := by
  induction w with
  | nil => simp
  | cons c w ih => have := c.toNat_le; rw [enc, List.length_cons, pow_succ]; omega

theorem enc_append (u v : Word) : enc (u ++ v) = enc u + 2 ^ u.length * enc v := by
  induction u with
  | nil => simp
  | cons c w ih => simp only [List.cons_append, enc, ih, List.length_cons]; ring

theorem enc_drop (k : ℕ) (w : Word) : enc (w.drop k) = enc w / 2 ^ k := by
  induction k generalizing w with
  --> ⊢ enc (List.drop 0 w) = enc w / 2 ^ 0
  | zero => simp
  --> ih : ∀ (w : Word), enc (List.drop k w) = enc w / 2 ^ k
  --> ⊢ enc (List.drop (k + 1) w) = enc w / 2 ^ (k + 1)
  | succ k ih => cases w <;> simp [ih, pow_succ', ← Nat.div_div_eq_div_mul]

theorem enc_take (k : ℕ) (w : Word) : enc (w.take k) = enc w % 2 ^ k := by
  induction k generalizing w with
  --> ⊢ enc (List.take 0 w) = enc w % 2 ^ 0
  | zero => simp [Nat.mod_one]
  | succ k ih =>
    --> ih : ∀ (w : Word), enc (List.take k w) = enc w % 2 ^ k
    --> ⊢ enc (List.take (k + 1) w) = enc w % 2 ^ (k + 1)
    cases w with
    --> ⊢ enc (List.take (k + 1) []) = enc [] % 2 ^ (k + 1)
    | nil => simp
    --> c : Bool;  w : List Bool  ⊢ enc (List.take (k + 1) (c :: w)) = enc (c :: w) % 2 ^ (k + 1)
    | cons c w => rw [pow_succ', Nat.mod_mul, enc_cons_mod, enc_cons_div, ← ih]; /-> ⊢ enc (List.take (k + 1) (c :: w)) = c.toNat + 2 * enc (List.take k w) -/ rfl

@[simp] theorem length_dec (n i : ℕ) : (dec n i).length = n := by
  induction n generalizing i <;> simp [dec, *]

@[simp] theorem dec_enc (w : Word) : dec w.length (enc w) = w := by
  induction w <;> simp [dec, *]

theorem enc_dec (n i : ℕ) : enc (dec n i) = i % 2 ^ n := by
  induction n generalizing i with
  | zero => simp [dec, Nat.mod_one]
  | succ n ih =>
    rw [dec, enc, ih, pow_succ', Nat.mod_mul]
    rcases Nat.mod_two_eq_zero_or_one i with h | h <;> simp [h]

theorem sum_words_dec (n : ℕ) (f : Word → M) :
    ∑ w ∈ words n, f w = ∑ i ∈ range (2 ^ n), f (dec n i) := by
  refine sum_nbij' enc (dec n) ?_ (by simp) ?_ (by simp +contextual [enc_dec, Nat.mod_eq_of_lt]) ?_ <;>
    simp only [mem_words] <;> rintro w rfl <;> simp [enc_lt]

theorem sum_words_enc (n : ℕ) (f : ℕ → M) :
    ∑ w ∈ words n, f (enc w) = ∑ i ∈ range (2 ^ n), f i := by
  rw [sum_words_dec]
  --> ⊢ ∑ i ∈ range (2 ^ n), f (enc (dec n i)) = ∑ i ∈ range (2 ^ n), f i
  exact sum_congr rfl fun i h => by rw [enc_dec, Nat.mod_eq_of_lt (mem_range.1 h)]

attribute [irreducible] words wordsLt

end Base

end

section -- Base.Channel


/-! The channel in the difference alphabet: `c` becomes `c`, or a pair whose xor is `c`. -/

namespace Base
open Finset Real
noncomputable section

/-- `W h x` is the mean of `h` at the output, when `x` is sent. -/
def W (h : Word → ℝ) : Word → ℝ
  | [] => h []
  | c :: x =>
    W (fun y => 7 / 8 * h (c :: y) + 1 / 16 * h (false :: c :: y) + 1 / 16 * h (true :: (!c) :: y)) x

/-- The second word can be received when the first is sent. -/
inductive Reach : Word → Word → Prop
  | nil : Reach [] []
  | one (c) {x y} : Reach x y → Reach (c :: x) (c :: y)
  | same (c) {x y} : Reach x y → Reach (c :: x) (false :: c :: y)
  | flip (c) {x y} : Reach x y → Reach (c :: x) (true :: (!c) :: y)

variable {f g h : Word → ℝ} {x y : Word}

theorem Reach.length (r : Reach x y) : x.length ≤ y.length ∧ y.length ≤ 2 * x.length := by
  induction r <;> simp <;> omega

theorem Reach.append {u v : Word} (r : Reach x y) (s : Reach u v) : Reach (x ++ u) (y ++ v) := by
  induction r
  --> ⊢ Reach ([] ++ u) ([] ++ v)
  · exact s
  --> c✝ : Bool;  a✝ : Reach x✝ y✝;  a_ih✝ : Reach (x✝ ++ u) (y✝ ++ v)
  --> ⊢ Reach (c✝ :: x✝ ++ u) (c✝ :: y✝ ++ v)
  all_goals constructor; assumption

@[simp] theorem W_nil (h : Word → ℝ) : W h [] = h [] := rfl

theorem W_add (f g : Word → ℝ) (x : Word) : W (fun y => f y + g y) x = W f x + W g x := by
  induction x generalizing f g with
  --> ⊢ W (fun y => f y + g y) [] = W f [] + W g []
  | nil => rfl
  --> c : Bool;  x : List Bool;  ih : ∀ (f g : Word → ℝ), W (fun y => f y + g y) x = W f x + W g x
  --> ⊢ W (fun y => f y + g y) (c :: x) = W f (c :: x) + W g (c :: x)
  | cons c x ih => rw [W, W, W, ← ih]; congr; ext; /-> ⊢ 7 / 8 * (f (c :: x✝) + g (c :: x✝)) + 1 / 16 * (f (false :: c :: x✝) + g (false :: c :: x✝)) + 1 / 16 * (f (true :: (!c) :: x✝) + g (true :: (!c) :: x✝)) = 7 / 8 * f (c :: x✝) + 1 / 16 * f (false :: c :: x✝) + 1 / 16 * f (true :: (!c) :: x✝) + (7 / 8 * g (c :: x✝) + 1 / 16 * g (false :: c :: x✝) + 1 / 16 * g (true :: (!c) :: x✝)) -/ ring

theorem W_const_mul (t : ℝ) (f : Word → ℝ) (x : Word) : W (fun y => t * f y) x = t * W f x := by
  induction x generalizing f with
  --> ⊢ W (fun y => t * f y) [] = t * W f []
  | nil => rfl
  --> c : Bool;  x : List Bool;  ih : ∀ (f : Word → ℝ), W (fun y => t * f y) x = t * W f x
  --> ⊢ W (fun y => t * f y) (c :: x) = t * W f (c :: x)
  | cons c x ih => rw [W, W, ← ih]; congr; ext; /-> ⊢ 7 / 8 * (t * f (c :: x✝)) + 1 / 16 * (t * f (false :: c :: x✝)) + 1 / 16 * (t * f (true :: (!c) :: x✝)) = t * (7 / 8 * f (c :: x✝) + 1 / 16 * f (false :: c :: x✝) + 1 / 16 * f (true :: (!c) :: x✝)) -/ ring

@[simp] theorem W_const (t : ℝ) (x : Word) : W (fun _ => t) x = t := by
  induction x generalizing t with
  --> ⊢ W (fun x => t) [] = t
  | nil => rfl
  --> c : Bool;  x : List Bool;  ih : ∀ (t : ℝ), W (fun x => t) x = t  ⊢ W (fun x => t) (c :: x) = t
  | cons c x ih => rw [W, ih]; /-> ⊢ 7 / 8 * t + 1 / 16 * t + 1 / 16 * t = t -/ ring

theorem W_mul_const (t : ℝ) (f : Word → ℝ) (x : Word) : W (fun y => f y * t) x = W f x * t := by
  simp only [mul_comm _ t, W_const_mul]

theorem W_div_const (t : ℝ) (f : Word → ℝ) (x : Word) : W (fun y => f y / t) x = W f x / t :=
  W_mul_const _ f x

theorem W_neg (f : Word → ℝ) (x : Word) : W (fun y => -f y) x = -W f x := by
  simpa using W_const_mul (-1) f x

theorem W_sub (f g : Word → ℝ) (x : Word) : W (fun y => f y - g y) x = W f x - W g x := by
  simp only [sub_eq_add_neg, W_add, W_neg]

theorem W_sum {ι : Type*} (s : Finset ι) (f : ι → Word → ℝ) (x : Word) :
    W (fun y => ∑ i ∈ s, f i y) x = ∑ i ∈ s, W (f i) x := by
  classical
  induction s using Finset.induction with
  --> ⊢ W (fun y => ∑ i ∈ ∅, f i y) x = ∑ i ∈ ∅, W (f i) x
  | empty => simp
  --> a : ι;  ha : a ∉ s;  ih : W (fun y => ∑ i ∈ s, f i y) x = ∑ i ∈ s, W (f i) x
  --> ⊢ W (fun y => ∑ i ∈ insert a s, f i y) x = ∑ i ∈ insert a s, W (f i) x
  | insert a s ha ih => simp only [sum_insert ha, W_add, ih]

theorem W_cons (h : Word → ℝ) (c : Bool) (x : Word) :
    W h (c :: x) = 7 / 8 * W (fun y => h (c :: y)) x + 1 / 16 * W (fun y => h (false :: c :: y)) x
      + 1 / 16 * W (fun y => h (true :: (!c) :: y)) x := by
  simp only [W, W_add, W_const_mul]

theorem W_append (h : Word → ℝ) (u v : Word) :
    W h (u ++ v) = W (fun a => W (fun b => h (a ++ b)) v) u := by
  induction u generalizing h with
  --> ⊢ W h ([] ++ v) = W (fun a => W (fun b => h (a ++ b)) v) []
  | nil => rfl
  --> c : Bool;  x : List Bool
  --> ih : ∀ (h : Word → ℝ), W h (x ++ v) = W (fun a => W (fun b => h (a ++ b)) v) x
  --> ⊢ W h (c :: x ++ v) = W (fun a => W (fun b => h (a ++ b)) v) (c :: x)
  | cons c x ih => simp only [List.cons_append, W_cons, ih]

theorem W_snoc (h : Word → ℝ) (x : Word) (c : Bool) :
    W h (x ++ [c]) =
      W (fun y => 7 / 8 * h (y ++ [c]) + 1 / 16 * h (y ++ [false, c]) + 1 / 16 * h (y ++ [true, !c])) x :=
  W_append h x [c]

theorem W_comm (h : Word → Word → ℝ) (u v : Word) :
    W (fun a => W (fun b => h a b) v) u = W (fun b => W (fun a => h a b) u) v := by
  induction u generalizing h with
  --> ⊢ W (fun a => W (fun b => h a b) v) [] = W (fun b => W (fun a => h a b) []) v
  | nil => rfl
  --> c : Bool;  x : List Bool
  --> ih : ∀ (h : Word → Word → ℝ), W (fun a => W (fun b => h a b) v) x = W (fun b => W (fun a => h a b) x) v
  --> ⊢ W (fun a => W (fun b => h a b) v) (c :: x) = W (fun b => W (fun a => h a b) (c :: x)) v
  | cons c x ih => simp only [W_cons, ih, W_add, W_const_mul]

theorem W_reverse (h : Word → ℝ) (x : Word) : W h x.reverse = W (fun y => h y.reverse) x := by
  induction x generalizing h with
  --> ⊢ W h [].reverse = W (fun y => h (List.reverse y)) []
  | nil => rfl
  | cons c x ih =>
    --> c : Bool;  x : List Bool;  ih : ∀ (h : Word → ℝ), W h x.reverse = W (fun y => h (List.reverse y)) x
    --> ⊢ W h (c :: x).reverse = W (fun y => h (List.reverse y)) (c :: x)
    rw [List.reverse_cons, W_snoc, ih, W]
    --> ⊢ W (fun y => 7 / 8 * h (List.reverse y ++ [c]) + 1 / 16 * h (List.reverse y ++ [false, c]) + 1 / 16 * h (List.reverse y ++ [true, !c])) x = W (fun y => 7 / 8 * h (c :: y).reverse + 1 / 16 * h (false :: c :: y).reverse + 1 / 16 * h (true :: (!c) :: y).reverse) x
    congr; ext
    --> ⊢ 7 / 8 * h (List.reverse x✝ ++ [c]) + 1 / 16 * h (List.reverse x✝ ++ [false, c]) + 1 / 16 * h (List.reverse x✝ ++ [true, !c]) = 7 / 8 * h (c :: x✝).reverse + 1 / 16 * h (false :: c :: x✝).reverse + 1 / 16 * h (true :: (!c) :: x✝).reverse
    cases c <;> simp; /-> ⊢ 7 / 8 * h (List.reverse x✝ ++ [true]) + 16⁻¹ * h (List.reverse x✝ ++ [false, true]) + 16⁻¹ * h (List.reverse x✝ ++ [true, false]) = 7 / 8 * h (List.reverse x✝ ++ [true]) + 16⁻¹ * h (List.reverse x✝ ++ [true, false]) + 16⁻¹ * h (List.reverse x✝ ++ [false, true]) -/ ring

theorem W_mono (le : ∀ y, Reach x y → f y ≤ g y) : W f x ≤ W g x := by
  induction x generalizing f g with
  --> le : ∀ (y : Word), Reach [] y → f y ≤ g y  ⊢ W f [] ≤ W g []
  | nil => exact le _ .nil
  --> c : Bool;  x : List Bool
  --> ih : ∀ {f g : Word → ℝ}, (∀ (y : Word), Reach x y → f y ≤ g y) → W f x ≤ W g x
  --> le : ∀ (y : Word), Reach (c :: x) y → f y ≤ g y  ⊢ W f (c :: x) ≤ W g (c :: x)
  | cons c x ih => exact ih fun y r => by linarith [le _ (r.one c), le _ (r.same c), le _ (r.flip c)]

theorem W_congr (eq : ∀ y, Reach x y → f y = g y) : W f x = W g x :=
  le_antisymm (W_mono fun y r => (eq y r).le) (W_mono fun y r => (eq y r).ge)

theorem le_W {t : ℝ} (le : ∀ y, Reach x y → t ≤ f y) : t ≤ W f x := by
  simpa using W_mono le

theorem W_le {t : ℝ} (le : ∀ y, Reach x y → f y ≤ t) : W f x ≤ t := by
  simpa using W_mono le

theorem W_length (x : Word) : W (fun y => y.length) x = 9 / 8 * x.length := by
  induction x with
  --> ⊢ W (fun y => ↑(List.length y)) [] = 9 / 8 * ↑[].length
  | nil => simp
  --> c : Bool;  x : List Bool;  ih : W (fun y => ↑(List.length y)) x = 9 / 8 * ↑x.length
  --> ⊢ W (fun y => ↑(List.length y)) (c :: x) = 9 / 8 * ↑(c :: x).length
  | cons c x ih => simp only [W_cons, List.length_cons, Nat.cast_succ, W_add, W_const, ih]; /-> ⊢ 7 / 8 * (9 / 8 * ↑x.length + 1) + 1 / 16 * (9 / 8 * ↑x.length + 1 + 1) + 1 / 16 * (9 / 8 * ↑x.length + 1 + 1) = 9 / 8 * (↑x.length + 1) -/ ring

theorem W_length_sq (t : ℝ) (x : Word) :
    W (fun y => (y.length + t) ^ 2) x = (9 / 8 * x.length + t) ^ 2 + 7 / 64 * x.length := by
  induction x generalizing t with
  --> ⊢ W (fun y => (↑(List.length y) + t) ^ 2) [] = (9 / 8 * ↑[].length + t) ^ 2 + 7 / 64 * ↑[].length
  | nil => simp
  | cons c x ih =>
    --> c : Bool;  x : List Bool
    --> ih : ∀ (t : ℝ), W (fun y => (↑(List.length y) + t) ^ 2) x = (9 / 8 * ↑x.length + t) ^ 2 + 7 / 64 * ↑x.length
    --> ⊢ W … (c :: x) = (9 / 8 * ↑(c :: x).length + t) ^ 2 + 7 / 64 * ↑(c :: x).length
    simp only [W_cons, List.length_cons, Nat.cast_succ]
    --> ⊢ 7 / 8 * W (fun y => (↑(List.length y) + 1 + t) ^ 2) x + 1 / 16 * W (fun y => (↑(List.length y) + 1 + 1 + t) ^ 2) x + 1 / 16 * W (fun y => (↑(List.length y) + 1 + 1 + t) ^ 2) x = (9 / 8 * (↑x.length + 1) + t) ^ 2 + 7 / 64 * (↑x.length + 1)
    simp only [add_assoc, ih]; /-> ⊢ 7 / 8 * ((9 / 8 * ↑x.length + (1 + t)) ^ 2 + 7 / 64 * ↑x.length) + (1 / 16 * ((9 / 8 * ↑x.length + (1 + (1 + t))) ^ 2 + 7 / 64 * ↑x.length) + 1 / 16 * ((9 / 8 * ↑x.length + (1 + (1 + t))) ^ 2 + 7 / 64 * ↑x.length)) = … -/ ring

theorem W_pow_length (t : ℝ) (x : Word) :
    W (fun y => t ^ y.length) x = (7 / 8 * t + 1 / 8 * t ^ 2) ^ x.length := by
  induction x with
  --> ⊢ W (fun y => t ^ List.length y) [] = (7 / 8 * t + 1 / 8 * t ^ 2) ^ [].length
  | nil => simp
  --> c : Bool;  x : List Bool
  --> ih : W (fun y => t ^ List.length y) x = (7 / 8 * t + 1 / 8 * t ^ 2) ^ x.length
  --> ⊢ W (fun y => t ^ List.length y) (c :: x) = (7 / 8 * t + 1 / 8 * t ^ 2) ^ (c :: x).length
  | cons c x ih => simp only [W_cons, List.length_cons, pow_succ, W_mul_const, ih]; /-> ⊢ 7 / 8 * ((7 / 8 * t + 1 / 8 * (t ^ 0 * t * t)) ^ x.length * t) + 1 / 16 * ((7 / 8 * t + 1 / 8 * (t ^ 0 * t * t)) ^ x.length * t * t) + 1 / 16 * ((7 / 8 * t + 1 / 8 * (t ^ 0 * t * t)) ^ x.length * t * t) = (7 / 8 * t + 1 / 8 * (t ^ 0 * t * t)) ^ x.length * (7 / 8 * t + 1 / 8 * (t ^ 0 * t * t)) -/ ring

/-- The probability of receiving `y` when `x` is sent. -/
def ker (x y : Word) : ℝ := W (fun z => if z = y then 1 else 0) x

theorem ker_nonneg (x y : Word) : 0 ≤ ker x y := le_W fun _ _ => by positivity

theorem ker_le_one (x y : Word) : ker x y ≤ 1 := W_le fun _ _ => by split <;> simp

theorem sum_ker_mul_eq (s : Finset Word) (h : Word → ℝ) (x : Word) :
    ∑ y ∈ s, ker x y * h y = W (fun y => if y ∈ s then h y else 0) x := by
  simp only [ker, ← W_mul_const, ← W_sum]
  --> ⊢ W (fun y => ∑ i ∈ s, (if y = i then 1 else 0) * h i) x = W (fun y => if y ∈ s then h y else 0) x
  simp

theorem W_eq_sum {s : Finset Word} (hs : ∀ y, Reach x y → y ∈ s) (h : Word → ℝ) :
    W h x = ∑ y ∈ s, ker x y * h y := by
  rw [sum_ker_mul_eq]
  --> ⊢ W h x = W (fun y => if y ∈ s then h y else 0) x
  exact W_congr fun y r => (if_pos (hs y r)).symm

theorem W_eq_sum_wordsLt {m : ℕ} (hm : 2 * x.length < m) (h : Word → ℝ) :
    W h x = ∑ y ∈ wordsLt m, ker x y * h y :=
  W_eq_sum (fun _ r => mem_wordsLt.2 (r.length.2.trans_lt hm)) h

theorem sum_ker_le_one (s : Finset Word) (x : Word) : ∑ y ∈ s, ker x y ≤ 1 := by
  have := sum_ker_mul_eq s (fun _ => 1) x
  --> this : ∑ y ∈ s, ker x y * 1 = W (fun y => if y ∈ s then 1 else 0) x
  simp only [mul_one] at this
  --> this : ∑ x_1 ∈ s, ker x x_1 = W (fun y => if y ∈ s then 1 else 0) x
  exact this.trans_le (W_le fun _ _ => by split <;> simp)

/-- `pre b f` is `f` moved to the words that start with `b`. -/
def pre (b : Bool) (f : Word → ℝ) : Word → ℝ
  | [] => 0
  | a :: y => if b = a then f y else 0

@[simp] theorem pre_nil (b : Bool) (f : Word → ℝ) : pre b f [] = 0 := rfl

@[simp] theorem pre_cons (a b : Bool) (f : Word → ℝ) (y : Word) :
    pre b f (a :: y) = if b = a then f y else 0 := rfl

theorem pre_nonneg (hf : ∀ y, 0 ≤ f y) (b : Bool) (y : Word) : 0 ≤ pre b f y := by
  cases y <;> simp [ite_nonneg, hf]

@[simp] theorem ker_nil (y : Word) : ker [] y = if y = [] then 1 else 0 := by simp [ker]

theorem ker_cons (c : Bool) (x y : Word) :
    ker (c :: x) y = 7 / 8 * pre c (ker x) y + 1 / 16 * pre false (pre c (ker x)) y
      + 1 / 16 * pre true (pre (!c) (ker x)) y := by
  rw [ker, W_cons]
  --> ⊢ 7 / 8 * W (fun y_1 => if c :: y_1 = y then 1 else 0) x + 1 / 16 * W (fun y_1 => if false :: c :: y_1 = y then 1 else 0) x + 1 / 16 * W (fun y_1 => if true :: (!c) :: y_1 = y then 1 else 0) x = …
  rcases y with _ | ⟨_ | _, _ | ⟨_ | _, y⟩⟩ <;> cases c <;> simp [ker]

theorem ker_eq_zero (r : ¬Reach x y) : ker x y = 0 :=
  (W_congr fun _ s => if_neg fun e => r (by rwa [← e])).trans (W_const 0 x)

theorem Reach.ker_pos (r : Reach x y) : 0 < ker x y := by
  have p1 (x b y) := pre_nonneg (ker_nonneg x) b y
  --> p1 : ∀ (x : Word) (b : Bool) (y : Word), 0 ≤ pre b (ker x) y
  have p2 (x b a y) := pre_nonneg (p1 x b) a y
  --> p2 : ∀ (x : Word) (b a : Bool) (y : Word), 0 ≤ pre a (pre b (ker x)) y
  have key (c x y) (h : 0 < pre c (ker x) y ∨ 0 < pre false (pre c (ker x)) y
      ∨ 0 < pre true (pre (!c) (ker x)) y) : 0 < ker (c :: x) y := by
    rw [ker_cons]
    --> ⊢ 0 < 7 / 8 * pre c (ker x) y + 1 / 16 * pre false (pre c (ker x)) y + 1 / 16 * pre true (pre (!c) (ker x)) y
    rcases h with h | h | h <;> linarith [p1 x c y, p2 x c false y, p2 x (!c) true y]
  induction r
  --> ⊢ 0 < ker [] []
  · simp
  --> c✝ : Bool;  a✝ : Reach x✝ y✝;  a_ih✝ : 0 < ker x✝ y✝  ⊢ 0 < ker (c✝ :: x✝) (c✝ :: y✝)
  all_goals exact key _ _ _ (by simp only [pre_cons, if_true]; tauto)

theorem ker_pos_iff : 0 < ker x y ↔ Reach x y :=
  ⟨fun h => by_contra fun r => h.ne' (ker_eq_zero r), Reach.ker_pos⟩

theorem ker_reverse (x y : Word) : ker x.reverse y.reverse = ker x y := by
  simp [ker, W_reverse]

theorem ker_append (u v y : Word) :
    ker (u ++ v) y = ∑ i ∈ range (y.length + 1), ker u (y.take i) * ker v (y.drop i) := by
  simp only [ker, W_append, ← W_mul_const]
  --> ⊢ W (fun a => W (fun b => if a ++ b = y then 1 else 0) v) u = ∑ i ∈ range (List.length y + 1), W (fun y_1 => (if y_1 = List.take i y then 1 else 0) * W (fun z => if z = List.drop i y then 1 else 0) v) u
  simp only [← W_const_mul, ← W_sum]
  --> ⊢ … = W (fun y_1 => W (fun y_2 => ∑ i ∈ range (List.length y + 1), … * if y_2 = List.drop i y then 1 else 0) v) u
  congr; ext a; congr; ext b
  --> a b : Word
  --> ⊢ (if a ++ b = y then 1 else 0) = ∑ i ∈ range (List.length y + 1), (if a = List.take i y then 1 else 0) * if b = List.drop i y then 1 else 0
  split
  --> h✝ : a ++ b = y
  --> ⊢ 1 = ∑ i ∈ range (List.length y + 1), (if a = List.take i y then 1 else 0) * if b = List.drop i y then 1 else 0
  · subst y
    --> ⊢ 1 = ∑ i ∈ range (List.length (a ++ b) + 1), (if a = List.take i (a ++ b) then 1 else 0) * if b = List.drop i (a ++ b) then 1 else 0
    rw [sum_eq_single_of_mem a.length (by simp)]
    --> ⊢ 1 = (if a = List.take (List.length a) (a ++ b) then 1 else 0) * if b = List.drop (List.length a) (a ++ b) then 1 else 0
    · simp
    --> ⊢ ∀ b_1 ∈ range (List.length (a ++ b) + 1), b_1 ≠ List.length a → ((if a = List.take b_1 (a ++ b) then 1 else 0) * if b = List.drop b_1 (a ++ b) then 1 else 0) = 0
    · intro i hi ne
      --> i : ℕ;  hi : i ∈ range (List.length (a ++ b) + 1);  ne : i ≠ List.length a
      --> ⊢ ((if a = List.take i (a ++ b) then 1 else 0) * if b = List.drop i (a ++ b) then 1 else 0) = 0
      rw [if_neg, zero_mul]
      --> ⊢ ¬a = List.take i (a ++ b)
      intro e
      --> e : a = List.take i (a ++ b)  ⊢ False
      have := congrArg List.length e
      --> this : List.length a = (List.take i (a ++ b)).length
      simp at this hi
      --> this : List.length a = min i (List.length a + List.length b);  hi : i ≤ List.length a + List.length b
      omega
  --> h✝ : ¬a ++ b = y
  --> ⊢ 0 = ∑ i ∈ range (List.length y + 1), (if a = List.take i y then 1 else 0) * if b = List.drop i y then 1 else 0
  · refine (sum_eq_zero fun i _ => ?_).symm
    --> i : ℕ;  x✝ : i ∈ range (List.length y + 1)
    --> ⊢ ((if a = List.take i y then 1 else 0) * if b = List.drop i y then 1 else 0) = 0
    split_ifs <;> simp_all

/-- The number of alignments of `x` with `y`. -/
def count (x y : Word) : ℝ := ker x y * 14 ^ y.length / (49 / 4) ^ x.length

@[simp] theorem count_nil (y : Word) : count [] y = if y = [] then 1 else 0 := by
  cases y <;> simp [count]

theorem count_cons (c : Bool) (x y : Word) :
    count (c :: x) y =
      pre c (count x) y + pre false (pre c (count x)) y + pre true (pre (!c) (count x)) y := by
  rw [count, ker_cons]
  --> ⊢ (7 / 8 * pre c (ker x) y + 1 / 16 * pre false (pre c (ker x)) y + 1 / 16 * pre true (pre (!c) (ker x)) y) * 14 ^ List.length y / (49 / 4) ^ (c :: x).length = …
  rcases y with _ | ⟨_ | _, _ | ⟨_ | _, y⟩⟩ <;> cases c <;> simp [count, pow_succ] <;> field_simp <;> ring

theorem count_nonneg (x y : Word) : 0 ≤ count x y := by
  have := ker_nonneg x y
  --> this : 0 ≤ ker x y
  unfold count; /-> ⊢ 0 ≤ ker x y * 14 ^ List.length y / (49 / 4) ^ List.length x -/ positivity

theorem ker_eq_count (x y : Word) : ker x y = count x y * (49 / 4) ^ x.length / 14 ^ y.length := by
  unfold count; /-> ⊢ ker x y = ker x y * 14 ^ List.length y / (49 / 4) ^ List.length x * (49 / 4) ^ List.length x / 14 ^ List.length y -/ field_simp

theorem Reach.one_le_count (r : Reach x y) : 1 ≤ count x y := by
  have p1 (x b y) := pre_nonneg (count_nonneg x) b y
  --> p1 : ∀ (x : Word) (b : Bool) (y : Word), 0 ≤ pre b (count x) y
  have p2 (x b a y) := pre_nonneg (p1 x b) a y
  --> p2 : ∀ (x : Word) (b a : Bool) (y : Word), 0 ≤ pre a (pre b (count x)) y
  have key (c x y) (h : 1 ≤ pre c (count x) y ∨ 1 ≤ pre false (pre c (count x)) y
      ∨ 1 ≤ pre true (pre (!c) (count x)) y) : 1 ≤ count (c :: x) y := by
    rw [count_cons]
    --> ⊢ 1 ≤ pre c (count x) y + pre false (pre c (count x)) y + pre true (pre (!c) (count x)) y
    rcases h with h | h | h <;> linarith [p1 x c y, p2 x c false y, p2 x (!c) true y]
  induction r
  --> ⊢ 1 ≤ count [] []
  · simp
  --> c✝ : Bool;  a✝ : Reach x✝ y✝;  a_ih✝ : 1 ≤ count x✝ y✝  ⊢ 1 ≤ count (c✝ :: x✝) (c✝ :: y✝)
  all_goals exact key _ _ _ (by simp only [pre_cons, if_true]; tauto)

theorem count_reverse (x y : Word) : count x.reverse y.reverse = count x y := by
  simp [count, ker_reverse]

theorem count_append (u v y : Word) :
    count (u ++ v) y = ∑ i ∈ range (y.length + 1), count u (y.take i) * count v (y.drop i) := by
  rw [count, ker_append, sum_mul, sum_div]
  --> ⊢ ∑ i ∈ range (List.length y + 1), ker u (List.take i y) * ker v (List.drop i y) * 14 ^ List.length y / (49 / 4) ^ List.length (u ++ v) = …
  refine sum_congr rfl fun i _ => ?_
  --> i : ℕ;  x✝ : i ∈ range (List.length y + 1)
  --> ⊢ ker u (List.take i y) * ker v (List.drop i y) * 14 ^ List.length y / (49 / 4) ^ List.length (u ++ v) = count u (List.take i y) * count v (List.drop i y)
  have : y.length = (y.take i).length + (y.drop i).length := by
    rw [← List.length_append, List.take_append_drop]
  rw [count, count, this, List.length_append, pow_add, pow_add]
  --> ⊢ … * (14 ^ (List.take i y).length * 14 ^ (List.drop i y).length) / ((49 / 4) ^ List.length u * (49 / 4) ^ List.length v) = ker u (List.take i y) * 14 ^ (List.take i y).length / (49 / 4) ^ List.length u * (ker v (List.drop i y) * 14 ^ (List.drop i y).length / (49 / 4) ^ List.length v)
  field_simp

/-- The entropy of one noise symbol, in nats. -/
def HZ : ℝ := 25 / 8 * log 2 - 7 / 8 * log 7

/-- H(Y | x), in nats. -/
def condEnt (x : Word) : ℝ := W (fun y => -log (ker x y)) x

/-- A(x) = H(Z | x, Y), in nats. -/
def amb (x : Word) : ℝ := W (fun y => log (count x y)) x

theorem condEnt_eq (x : Word) : condEnt x = x.length * HZ - amb x := by
  have : amb x = W (fun y => log (ker x y) + y.length * log (2 * 7) - x.length * log (7 ^ 2 / 2 ^ 2)) x :=
    W_congr fun y r => by
      --> y : Word;  r : Reach x y
      --> ⊢ log (count x y) = log (ker x y) + ↑(List.length y) * log (2 * 7) - ↑(List.length x) * log (7 ^ 2 / 2 ^ 2)
      have := r.ker_pos
      --> this : 0 < ker x y
      rw [count, log_div, log_mul, log_pow, log_pow] <;> first | positivity | norm_num
  rw [this, condEnt, W_neg, W_sub, W_add, W_mul_const, W_length, W_const, HZ, log_mul, log_div,
    log_pow, log_pow] <;> first | positivity | ring

@[simp] theorem amb_nil : amb [] = 0 := by simp [amb]

theorem amb_nonneg (x : Word) : 0 ≤ amb x := le_W fun _ r => log_nonneg r.one_le_count

theorem condEnt_nonneg (x : Word) : 0 ≤ condEnt x :=
  le_W fun y _ => neg_nonneg.2 (log_nonpos (ker_nonneg x y) (ker_le_one x y))

theorem amb_reverse (x : Word) : amb x.reverse = amb x := by
  simp only [amb, W_reverse, count_reverse]

/-- The differences of consecutive bits, with a final `false` understood. -/
def diffs : Word → Word
  | [] => []
  | a :: x => (a ^^ x.headD false) :: diffs x

@[simp] theorem length_diffs (x : Word) : (diffs x).length = x.length := by
  induction x <;> simp [diffs, *]

/-- The xor of all the symbols. -/
def parity (x : Word) : Bool := x.foldr xor false

theorem parity_diffs (x : Word) : parity (diffs x) = x.headD false := by
  induction x with
  --> ⊢ parity (diffs []) = [].headD false
  | nil => rfl
  --> a : Bool;  x : List Bool;  ih : parity (diffs x) = x.headD false
  --> ⊢ parity (diffs (a :: x)) = (a :: x).headD false
  | cons a x ih => simp_all [parity, diffs]

theorem diffs_injective : diffs.Injective := by
  intro x y e
  --> x y : Word;  e : diffs x = diffs y  ⊢ x = y
  induction x generalizing y with
  --> e : diffs [] = diffs y  ⊢ [] = y
  | nil => cases y <;> simp_all [diffs]
  | cons a x ih =>
    --> a : Bool;  x : List Bool;  ih : ∀ ⦃y : Word⦄, diffs x = diffs y → x = y;  e : diffs (a :: x) = diffs y
    --> ⊢ a :: x = y
    cases y with
    --> e : diffs (a :: x) = diffs []  ⊢ a :: x = []
    | nil => simp [diffs] at e
    | cons b y =>
      --> b : Bool;  y : List Bool;  e : diffs (a :: x) = diffs (b :: y)  ⊢ a :: x = b :: y
      have := congrArg parity e
      --> this : parity (diffs (a :: x)) = parity (diffs (b :: y))
      simp only [parity_diffs, List.headD_cons] at this
      --> this : a = b
      rw [this, ih (List.tail_eq_of_cons_eq e)]

theorem Reach.parity_eq (r : Reach x y) : parity x = parity y := by
  induction r <;> simp_all [parity]

theorem channel_eq_ker (x y : Word) : Problem.channel x y = ker (diffs x) (diffs y) := by
  have zero (x y : Word) (h : x.headD false ≠ y.headD false) : ker (diffs x) (diffs y) = 0 :=
    ker_eq_zero fun r => h (by simpa only [parity_diffs] using r.parity_eq)
  induction x generalizing y with
  --> ⊢ Problem.channel [] y = ker (diffs []) (diffs y)
  | nil => cases y <;> simp [Problem.channel, diffs]
  | cons a x ih =>
    --> a : Bool;  x : List Bool;  ih : ∀ (y : Word), Problem.channel x y = ker (diffs x) (diffs y)
    --> ⊢ Problem.channel (a :: x) y = ker (diffs (a :: x)) (diffs y)
    rcases y with _ | ⟨b, y⟩
    --> ⊢ Problem.channel (a :: x) [] = ker (diffs (a :: x)) (diffs [])
    · simp [Problem.channel, diffs, ker_cons]
    --> b : Bool;  y : List Bool  ⊢ Problem.channel (a :: x) (b :: y) = ker (diffs (a :: x)) (diffs (b :: y))
    by_cases e : a = b
    swap
    --> e : ¬a = b
    · rw [Problem.channel, if_neg e, zero (a :: x) (b :: y) e]
    --> e : a = b
    subst e
    --> ⊢ Problem.channel (a :: x) (a :: y) = ker (diffs (a :: x)) (diffs (a :: y))
    rw [Problem.channel, if_pos rfl, ih, ih, diffs, diffs, ker_cons, add_assoc]
    --> ⊢ (7 / 8 * ker (diffs x) (diffs y) + if y = [] then 0 else 1 / 16 * ker (diffs x) (diffs y.tail)) = 7 / 8 * pre (a ^^ x.headD false) (ker (diffs x)) ((a ^^ y.headD false) :: diffs y) + (1 / 16 * pre false (pre (a ^^ x.headD false) (ker (diffs x))) ((a ^^ y.headD false) :: diffs y) + 1 / 16 * pre true (pre (!(a ^^ x.headD false)) (ker (diffs x))) ((a ^^ y.headD false) :: diffs y))
    congr 1
    --> ⊢ 7 / 8 * ker (diffs x) (diffs y) = …
    · have := zero x y
      --> this : x.headD false ≠ y.headD false → ker (diffs x) (diffs y) = 0
      rw [pre_cons]
      --> ⊢ 7 / 8 * ker (diffs x) (diffs y) = 7 / 8 * if (a ^^ x.headD false) = (a ^^ y.headD false) then ker (diffs x) (diffs y) else 0
      split <;> simp_all
    --> ⊢ (if y = [] then 0 else …) = … + …
    · rcases y with _ | ⟨c, y⟩
      --> ⊢ (if [] = [] then 0 else 1 / 16 * ker (diffs x) (diffs [].tail)) = 1 / 16 * pre false … ((a ^^ [].headD false) :: diffs []) + 1 / 16 * pre true … ((a ^^ [].headD false) :: diffs [])
      · simp [diffs]
      --> c : Bool
      --> ⊢ (if c :: y = [] then 0 else 1 / 16 * ker (diffs x) (diffs (c :: y).tail)) = 1 / 16 * pre false … ((a ^^ (c :: y).headD false) :: diffs (c :: y)) + 1 / 16 * pre true … ((a ^^ (c :: y).headD false) :: diffs (c :: y))
      have := zero x y
      --> this : x.headD false ≠ y.headD false → ker (diffs x) (diffs y) = 0
      simp only [diffs, pre_cons, List.headD_cons, List.tail_cons]
      --> ⊢ (if c :: y = [] then 0 else 1 / 16 * ker (diffs x) (diffs y)) = (1 / 16 * if false = (a ^^ c) then if (a ^^ x.headD false) = (c ^^ y.headD false) then ker (diffs x) (diffs y) else 0 else 0) + 1 / 16 * if true = (a ^^ c) then if (!(a ^^ x.headD false)) = (c ^^ y.headD false) then ker (diffs x) (diffs y) else 0 else 0
      revert this
      --> ⊢ (x.headD false ≠ y.headD false → ker (diffs x) (diffs y) = 0) → …
      cases a <;> cases c <;> cases x.headD false <;> cases y.headD false <;> simp

end
end Base

end

section -- Base.Ent


/-! Entropy of finitely supported measures on words, the overlap `ovl` of two of them, and
`amb1 x = amb (c :: x) - amb x`, which is the a(x) of IDEAS.md. -/

namespace Base
open Finset Real
noncomputable section

/-- Gibbs' inequality for one term. -/
theorem negMulLog_le {p q : ℝ} (hp : 0 ≤ p) (hq : 0 < q) : negMulLog p ≤ q - p - p * log q := by
  rcases hp.eq_or_lt with rfl | hp
  --> hp : 0 ≤ 0  ⊢ negMulLog 0 ≤ q - 0 - 0 * log q
  · simpa using hq.le
  --> hp : 0 < p
  have := mul_le_mul_of_nonneg_left (log_le_sub_one_of_pos (div_pos hq hp)) hp.le
  --> this : p * log (q / p) ≤ p * (q / p - 1)
  rw [log_div hq.ne' hp.ne', mul_sub_one, mul_div_cancel₀ _ hp.ne'] at this
  --> this : p * (log q - log p) ≤ q - p
  rw [negMulLog]; /-> ⊢ -p * log p ≤ q - p - p * log q -/ linarith

/-- `p + q` times the binary entropy of `p / (p + q)`. -/
def h2 (p q : ℝ) : ℝ := negMulLog p + negMulLog q - negMulLog (p + q)

section
variable {p q p' q' : ℝ}

theorem h2_comm (p q : ℝ) : h2 p q = h2 q p := by simp only [h2, add_comm]

@[simp] theorem h2_zero_left (q : ℝ) : h2 0 q = 0 := by simp [h2]

@[simp] theorem h2_zero_right (p : ℝ) : h2 p 0 = 0 := by simp [h2]

theorem h2_mul (t p q : ℝ) : h2 (t * p) (t * q) = t * h2 p q := by
  simp only [h2, ← mul_add, negMulLog_mul]; ring

theorem h2_eq (p q : ℝ) : h2 p q = (p + q) * log (p + q) - p * log p - q * log q := by
  simp only [h2, negMulLog]; /-> ⊢ -p * log p + -q * log q - -(p + q) * log (p + q) = (p + q) * log (p + q) - p * log p - q * log q -/ ring

/-- `h2` lies below its tangent planes. -/
theorem h2_le (hp : 0 ≤ p) (hq : 0 ≤ q) (hp' : 0 < p') (hq' : 0 < q') :
    h2 p q ≤ (p + q) * log (p' + q') - p * log p' - q * log q' := by
  rcases (add_nonneg hp hq).eq_or_lt with h | h
  --> h : 0 = p + q
  · simp [show p = 0 by linarith, show q = 0 by linarith]
  --> h : 0 < p + q
  have t : 0 < (p + q) / (p' + q') := by positivity
  have e : (p + q) / (p' + q') * (p' + q') = p + q := by field_simp
  have a := negMulLog_le hp (mul_pos t hp')
  --> a : p.negMulLog ≤ (p + q) / (p' + q') * p' - p - p * log ((p + q) / (p' + q') * p')
  have b := negMulLog_le hq (mul_pos t hq')
  --> b : q.negMulLog ≤ (p + q) / (p' + q') * q' - q - q * log ((p + q) / (p' + q') * q')
  rw [log_mul t.ne' (by positivity), log_div h.ne' (by positivity)] at a b
  --> a : p.negMulLog ≤ (p + q) / (p' + q') * p' - p - p * (log (p + q) - log (p' + q') + log p')
  --> b : q.negMulLog ≤ (p + q) / (p' + q') * q' - q - q * (log (p + q) - log (p' + q') + log q')
  rw [h2, negMulLog.eq_1 (p + q)]; /-> ⊢ p.negMulLog + q.negMulLog - -(p + q) * log (p + q) ≤ (p + q) * log (p' + q') - p * log p' - q * log q' -/ linarith

theorem h2_nonneg (hp : 0 ≤ p) (hq : 0 ≤ q) : 0 ≤ h2 p q := by
  rcases hp.eq_or_lt with rfl | hp'; · simp
  rcases hq.eq_or_lt with rfl | hq'; · simp
  rw [h2_eq]
  nlinarith [log_le_log hp' (le_add_of_nonneg_right hq), log_le_log hq' (le_add_of_nonneg_left hp)]

theorem le_h2_add (hp : 0 ≤ p) (hq : 0 ≤ q) (hp' : 0 ≤ p') (hq' : 0 ≤ q') :
    h2 p q + h2 p' q' ≤ h2 (p + p') (q + q') := by
  rcases (add_nonneg hp hp').eq_or_lt with a | a
  · simp [show p = 0 by linarith, show p' = 0 by linarith]
  rcases (add_nonneg hq hq').eq_or_lt with b | b
  · simp [show q = 0 by linarith, show q' = 0 by linarith]
  linarith [h2_le hp hq a b, h2_le hp' hq' a b, h2_eq (p + p') (q + q')]

theorem h2_mono (hp : 0 ≤ p) (hq : 0 ≤ q) (a : p ≤ p') (b : q ≤ q') : h2 p q ≤ h2 p' q' := by
  rw [← sub_nonneg] at a b
  simpa using (le_add_of_nonneg_right (h2_nonneg a b)).trans (le_h2_add hp hq a b)

theorem le_h2_sum {ι : Type*} {s : Finset ι} {p q : ι → ℝ} (hp : ∀ i ∈ s, 0 ≤ p i)
    (hq : ∀ i ∈ s, 0 ≤ q i) : ∑ i ∈ s, h2 (p i) (q i) ≤ h2 (∑ i ∈ s, p i) (∑ i ∈ s, q i) := by
  induction s using Finset.cons_induction with
  | empty => simp
  | cons a s ha ih =>
    simp only [sum_cons, forall_mem_cons] at *
    linarith [ih hp.2 hq.2, le_h2_add hp.1 hq.1 (sum_nonneg hp.2) (sum_nonneg hq.2)]

end

variable {f g f' g' : Word → ℝ}

/-- A finitely supported measure on words. -/
structure Meas (f : Word → ℝ) : Prop where
  nonneg : ∀ y, 0 ≤ f y
  finite : ∀ᶠ y in .cofinite, f y = 0

theorem Meas.zero : Meas fun _ => 0 := ⟨by simp, by simp⟩

theorem Meas.add (hf : Meas f) (hg : Meas g) : Meas fun y => f y + g y :=
  ⟨fun y => add_nonneg (hf.1 y) (hg.1 y), (hf.2.and hg.2).mono (by simp +contextual)⟩

theorem Meas.mul (hf : Meas f) {t : ℝ} (ht : 0 ≤ t := by positivity) : Meas fun y => t * f y :=
  ⟨fun y => mul_nonneg ht (hf.1 y), hf.2.mono (by simp +contextual)⟩

theorem Meas.sum {ι : Type*} {s : Finset ι} {f : ι → Word → ℝ} (h : ∀ i ∈ s, Meas (f i)) :
    Meas fun y => ∑ i ∈ s, f i y :=
  ⟨fun y => sum_nonneg fun i hi => (h i hi).1 y,
    (s.eventually_all.2 fun i hi => (h i hi).2).mono fun _ => sum_eq_zero⟩

theorem Meas.cons (hf : Meas f) (a : Bool) : Meas fun y => f (a :: y) :=
  ⟨fun _ => hf.1 _, List.cons_injective.tendsto_cofinite.eventually hf.2⟩

theorem Meas.pre (hf : Meas f) (a : Bool) : Meas (pre a f) :=
  ⟨pre_nonneg hf.1 a, (Set.Finite.image (a :: ·) hf.2).subset fun y => by cases y <;> simp +contextual⟩

theorem meas_ker (x : Word) : Meas (ker x) :=
  ⟨ker_nonneg x, (wordsLt (2 * x.length + 1)).eventually_cofinite_notMem.mono fun _ h =>
    ker_eq_zero fun r => h (mem_wordsLt.2 (Nat.lt_succ_of_le r.length.2))⟩

theorem Meas.summable (hf : Meas f) (h : ∀ y, f y = 0 → g y = 0 := by simp +contextual) : Summable g :=
  summable_of_hasFiniteSupport (hf.2.mono h)

theorem Meas.summable_h2 (hf : Meas f) : Summable fun y => h2 (f y) (g y) := hf.summable

theorem hasSum_pre (a : Bool) {s : ℝ} (h : HasSum f s) : HasSum (pre a f) s := by
  rw [← (List.cons_injective (a := a)).hasSum_iff fun y => by cases y <;> simp +contextual]
  --> ⊢ HasSum (pre a f ∘ List.cons a) s
  simpa [Function.comp_def] using h

theorem tsum_word (h : Summable f) :
    ∑' y, f y = f [] + ∑' y, f (false :: y) + ∑' y, f (true :: y) := by
  have k (a) := hasSum_pre a (h.comp_injective (List.cons_injective (a := a))).hasSum
  --> k : ∀ (a : Bool), HasSum (pre a (f ∘ List.cons a)) (∑' (b : List Bool), (f ∘ List.cons a) b)
  refine (tsum_congr fun y => ?_).trans (((hasSum_ite_eq [] (f [])).add (k false)).add (k true)).tsum_eq
  --> y : Word
  --> ⊢ f y = (if y = [] then f [] else 0) + pre false (f ∘ List.cons false) y + pre true (f ∘ List.cons true) y
  rcases y with _ | ⟨_ | _, y⟩ <;> simp

def mass (f : Word → ℝ) : ℝ := ∑' y, f y

theorem W_eq_tsum (h : Word → ℝ) (x : Word) : W h x = ∑' y, ker x y * h y := by
  rw [W_eq_sum_wordsLt (Nat.lt_succ_self _), tsum_eq_sum]
  --> ⊢ ∀ b ∉ wordsLt (2 * List.length x).succ, ker x b * h b = 0
  intro y h
  --> y : Word;  h : y ∉ wordsLt (2 * List.length x).succ  ⊢ ker x y * h✝ y = 0
  rw [ker_eq_zero fun r => h (mem_wordsLt.2 (Nat.lt_succ_of_le r.length.2)), zero_mul]

@[simp] theorem mass_ker (x : Word) : mass (ker x) = 1 := by
  simpa [mass] using (W_eq_tsum (fun _ => 1) x).symm

@[simp] theorem mass_zero : mass (fun _ => 0) = 0 := tsum_zero

theorem mass_nonneg (hf : Meas f) : 0 ≤ mass f := tsum_nonneg hf.1

theorem mass_mul (t : ℝ) (f : Word → ℝ) : mass (fun y => t * f y) = t * mass f := tsum_mul_left

theorem mass_add (hf : Meas f) (hg : Meas g) : mass (fun y => f y + g y) = mass f + mass g :=
  Summable.tsum_add hf.summable hg.summable

theorem mass_sum {ι : Type*} {s : Finset ι} {f : ι → Word → ℝ} (h : ∀ i ∈ s, Meas (f i)) :
    mass (fun y => ∑ i ∈ s, f i y) = ∑ i ∈ s, mass (f i) :=
  Summable.tsum_finsetSum fun i hi => (h i hi).summable

theorem mass_pre (hf : Meas f) (a : Bool) : mass (pre a f) = mass f :=
  (hasSum_pre a (Summable.hasSum hf.summable)).tsum_eq

theorem mass_split (hf : Meas f) :
    mass f = f [] + mass (fun y => f (false :: y)) + mass fun y => f (true :: y) := tsum_word hf.summable

/-- The entropy, in nats. -/
def ent (f : Word → ℝ) : ℝ := ∑' y, negMulLog (f y)

/-- The entropy of "`f` or `g`?" given the word. It is homogeneous, superadditive and monotone. -/
def ovl (f g : Word → ℝ) : ℝ := ∑' y, h2 (f y) (g y)

theorem ovl_comm (f g : Word → ℝ) : ovl f g = ovl g f := by simp only [ovl, h2_comm]

@[simp] theorem ovl_zero_left (g : Word → ℝ) : ovl (fun _ => 0) g = 0 := by simp [ovl]

@[simp] theorem ovl_zero_right (f : Word → ℝ) : ovl f (fun _ => 0) = 0 := by simp [ovl]

theorem ovl_mul (t : ℝ) (f g : Word → ℝ) : ovl (fun y => t * f y) (fun y => t * g y) = t * ovl f g := by
  simp only [ovl, h2_mul, tsum_mul_left]

theorem ovl_self (p q : ℝ) (f : Word → ℝ) :
    ovl (fun y => p * f y) (fun y => q * f y) = mass f * h2 p q := by
  simp only [ovl, mul_comm _ (f _), h2_mul, tsum_mul_right, mass]

theorem ovl_nonneg (hf : Meas f) (hg : Meas g) : 0 ≤ ovl f g :=
  tsum_nonneg fun y => h2_nonneg (hf.1 y) (hg.1 y)

theorem ovl_mono (hf : Meas f) (hg : Meas g) (hf' : Meas f') (a : ∀ y, f y ≤ f' y)
    (b : ∀ y, g y ≤ g' y) : ovl f g ≤ ovl f' g' :=
  hf.summable_h2.tsum_le_tsum (fun y => h2_mono (hf.1 y) (hg.1 y) (a y) (b y)) hf'.summable_h2

theorem le_ovl_add (hf : Meas f) (hg : Meas g) (hf' : Meas f') (hg' : Meas g') :
    ovl f g + ovl f' g' ≤ ovl (fun y => f y + f' y) fun y => g y + g' y :=
  hasSum_le (fun y => le_h2_add (hf.1 y) (hg.1 y) (hf'.1 y) (hg'.1 y))
    (hf.summable_h2.hasSum.add hf'.summable_h2.hasSum) (hf.add hf').summable_h2.hasSum

theorem le_ovl_sum {ι : Type*} {s : Finset ι} {f g : ι → Word → ℝ} (hf : ∀ i ∈ s, Meas (f i))
    (hg : ∀ i ∈ s, Meas (g i)) :
    ∑ i ∈ s, ovl (f i) (g i) ≤ ovl (fun y => ∑ i ∈ s, f i y) fun y => ∑ i ∈ s, g i y :=
  hasSum_le (fun y => le_h2_sum (fun i hi => (hf i hi).1 y) fun i hi => (hg i hi).1 y)
    (hasSum_sum fun i hi => (hf i hi).summable_h2.hasSum) (Meas.sum hf).summable_h2.hasSum

theorem ovl_le (hf : Meas f) (hg : Meas g) {p q : ℝ} (a : mass f ≤ p) (b : mass g ≤ q) :
    ovl f g ≤ h2 p q := by
  have k {f} (hf : Meas f) (s) : ∑ y ∈ s, f y ≤ mass f :=
    Summable.sum_le_tsum s (fun y _ => hf.1 y) hf.summable
  exact hf.summable_h2.tsum_le_of_sum_le fun s =>
    (le_h2_sum (fun y _ => hf.1 y) fun y _ => hg.1 y).trans <| h2_mono (sum_nonneg fun y _ => hf.1 y)
      (sum_nonneg fun y _ => hg.1 y) ((k hf s).trans a) ((k hg s).trans b)

theorem ovl_split (hf : Meas f) (g : Word → ℝ) :
    ovl f g = h2 (f []) (g []) + ovl (fun y => f (false :: y)) (fun y => g (false :: y))
      + ovl (fun y => f (true :: y)) fun y => g (true :: y) := tsum_word hf.summable_h2

@[simp] theorem ent_zero : ent (fun _ => 0) = 0 := by simp [ent]

theorem ent_split (hf : Meas f) :
    ent f = negMulLog (f []) + ent (fun y => f (false :: y)) + ent fun y => f (true :: y) :=
  tsum_word hf.summable

theorem Meas.hasSum_ent (hf : Meas f) : HasSum (fun y => negMulLog (f y)) (ent f) :=
  Summable.hasSum hf.summable

theorem ent_add (hf : Meas f) (hg : Meas g) : ent (fun y => f y + g y) = ent f + ent g - ovl f g := by
  have : ovl f g = _ := ((hf.hasSum_ent.add hg.hasSum_ent).sub (hf.add hg).hasSum_ent).tsum_eq
  --> this : ovl f g = ent f + ent g - ent fun y => f y + g y
  linarith

theorem ent_mul (hf : Meas f) (t : ℝ) : ent (fun y => t * f y) = mass f * negMulLog t + t * ent f := by
  simp only [ent, negMulLog_mul]
  --> ⊢ ∑' (y : Word), (f y * t.negMulLog + t * (f y).negMulLog) = mass f * t.negMulLog + t * ∑' (y : Word), (f y).negMulLog
  rw [Summable.tsum_add hf.summable hf.summable, tsum_mul_left, tsum_mul_right, mass]

theorem ent_nonneg (hf : Meas f) (h : mass f ≤ 1) : 0 ≤ ent f :=
  tsum_nonneg fun y => negMulLog_nonneg (hf.1 y) <|
    (Summable.le_tsum hf.summable y fun y _ => hf.1 y).trans h

theorem ent_ker (x : Word) : ent (ker x) = condEnt x := by simp [ent, condEnt, W_eq_tsum, negMulLog]

/-- The law of the output when `c` is sent before an input whose output has law `f`. -/
def send (c : Bool) (f : Word → ℝ) (y : Word) : ℝ :=
  7 / 8 * pre c f y + 1 / 16 * pre false (pre c f) y + 1 / 16 * pre true (pre (!c) f) y

theorem ker_cons_eq (c : Bool) (x : Word) : ker (c :: x) = send c (ker x) := funext (ker_cons c x)

@[simp] theorem send_nil (c : Bool) (f : Word → ℝ) : send c f [] = 0 := by simp [send]

theorem send_cons (c a : Bool) (f : Word → ℝ) (y : Word) :
    send c f (a :: y) = (if a = c then 7 / 8 * f y else 0) + 1 / 16 * pre (a ^^ c) f y := by
  cases a <;> cases c <;> simp [send]

@[simp] theorem pre_zero (c : Bool) : pre c (fun _ => 0) = fun _ => 0 := by ext y; /-> y : Word  ⊢ pre c (fun x => 0) y = 0 -/ cases y <;> simp

@[simp] theorem send_zero (c : Bool) : send c (fun _ => 0) = fun _ => 0 := by ext; /-> x✝ : Word  ⊢ send c (fun x => 0) x✝ = 0 -/ simp [send]

theorem Meas.send (hf : Meas f) (c : Bool) : Meas (send c f) :=
  .add (.add (.mul (hf.pre _)) (.mul ((hf.pre _).pre _))) (.mul ((hf.pre _).pre _))

theorem mass_send_cons (hf : Meas f) (c a : Bool) :
    mass (fun y => send c f (a :: y)) = (if a = c then 7 / 8 * mass f else 0) + 1 / 16 * mass f := by
  simp only [send_cons]
  --> ⊢ (mass fun y => (if a = c then 7 / 8 * f y else 0) + 1 / 16 * pre (a ^^ c) f y) = …
  split
  --> h✝ : a = c
  --> ⊢ (mass fun y => 7 / 8 * f y + 1 / 16 * pre (a ^^ c) f y) = 7 / 8 * mass f + 1 / 16 * mass f
  · rw [mass_add hf.mul (hf.pre _).mul, mass_mul, mass_mul, mass_pre hf]
  --> h✝ : ¬a = c  ⊢ (mass fun y => 0 + 1 / 16 * pre (a ^^ c) f y) = 0 + 1 / 16 * mass f
  · simp only [zero_add, mass_mul, mass_pre hf]

theorem mass_send (hf : Meas f) (c : Bool) : mass (send c f) = mass f := by
  rw [mass_split (hf.send c), mass_send_cons hf, mass_send_cons hf]
  --> ⊢ send c f [] + ((if false = c then 7 / 8 * mass f else 0) + 1 / 16 * mass f) + ((if true = c then 7 / 8 * mass f else 0) + 1 / 16 * mass f) = mass f
  cases c <;> simp <;> ring

/-- The doubt between "no insertion, and `f` starts with `b`" and "`b` was inserted before `g`". -/
def tie (b : Bool) (f g : Word → ℝ) : ℝ := ovl (fun y => 7 / 8 * f (b :: y)) fun y => 1 / 16 * g y

theorem HZ_eq : HZ = negMulLog (7 / 8) + 2 * negMulLog (1 / 16) := by
  rw [show (8 : ℝ) = 2 ^ 3 by norm_num, show (16 : ℝ) = 2 ^ 4 by norm_num]
  --> ⊢ HZ = (7 / 2 ^ 3).negMulLog + 2 * (1 / 2 ^ 4).negMulLog
  simp [HZ, negMulLog, log_div]; /-> ⊢ 25 / 8 * log 2 - 7 / 8 * log 7 = -(7 / 2 ^ 3 * (log 7 - 3 * log 2)) + 2 * ((2 ^ 4)⁻¹ * (4 * log 2)) -/ ring

theorem ent_send_add (hf : Meas f) (hg : Meas g) :
    ent (fun y => send false f y + send true g y) = ent f + ent g + (mass f + mass g) * HZ
      - (tie false f f + tie true f g + tie false g g + tie true g f) := by
  have k {f g} (hf : Meas f) (hg : Meas g) :
      ent (fun y => 7 / 8 * f y + 1 / 16 * (pre false f y + pre true g y)) = ent (7 / 8 * f ·)
        + ent (1 / 16 * f ·) + ent (1 / 16 * g ·) - (tie false f f + tie true f g) := by
    have m : Meas fun y => 1 / 16 * (pre false f y + pre true g y) := .mul ((hf.pre _).add (hg.pre _))
    rw [ent_add hf.mul m, ent_split m, ovl_split hf.mul]
    simp [tie, add_assoc]
  have a := k hf hg
  --> a : (ent fun y => 7 / 8 * f y + 1 / 16 * (pre false f y + pre true g y)) = (((ent fun x => 7 / 8 * f x) + ent fun x => 1 / 16 * f x) + ent fun x => 1 / 16 * g x) - (tie false f f + tie true f g)
  have b := k hg hf
  --> b : (ent fun y => 7 / 8 * g y + 1 / 16 * (pre false g y + pre true f y)) = (((ent fun x => 7 / 8 * g x) + ent fun x => 1 / 16 * g x) + ent fun x => 1 / 16 * f x) - (tie false g g + tie true g f)
  simp only [ent_mul hf, ent_mul hg] at a b
  --> a : … = mass f * (7 / 8).negMulLog + 7 / 8 * ent f + (mass f * (1 / 16).negMulLog + 1 / 16 * ent f) + (mass g * (1 / 16).negMulLog + 1 / 16 * ent g) - (tie false f f + tie true f g)
  --> b : … = mass g * (7 / 8).negMulLog + 7 / 8 * ent g + (mass g * (1 / 16).negMulLog + 1 / 16 * ent g) + (mass f * (1 / 16).negMulLog + 1 / 16 * ent f) - (tie false g g + tie true g f)
  have ea (y) : send false f (false :: y) + send true g (false :: y)
      = 7 / 8 * f y + 1 / 16 * (pre false f y + pre true g y) := by simp [send_cons]; /-> ⊢ 7 / 8 * f y + 16⁻¹ * pre false f y + 16⁻¹ * pre true g y = 7 / 8 * f y + 16⁻¹ * (pre false f y + pre true g y) -/ ring
  have eb (y) : send false f (true :: y) + send true g (true :: y)
      = 7 / 8 * g y + 1 / 16 * (pre false g y + pre true f y) := by simp [send_cons]; /-> ⊢ 16⁻¹ * pre true f y + (7 / 8 * g y + 16⁻¹ * pre false g y) = 7 / 8 * g y + 16⁻¹ * (pre false g y + pre true f y) -/ ring
  rw [ent_split ((hf.send _).add (hg.send _))]
  --> ⊢ (((send false f [] + send true g []).negMulLog + ent fun y => send false f (false :: y) + send true g (false :: y)) + ent fun y => send false f (true :: y) + send true g (true :: y)) = …
  simp only [ea, eb, a, b, HZ_eq, send_nil, add_zero, negMulLog_zero]
  ring

/-- a(x) = H(Z₀ | x, Y), where Z₀ is the noise just before `x`. -/
def amb1 (x : Word) : ℝ := tie false (ker x) (ker x)

theorem condEnt_cons (c : Bool) (x : Word) : condEnt (c :: x) = condEnt x + HZ - amb1 x := by
  simp only [← ent_ker, ker_cons_eq, amb1]
  --> ⊢ ent (send c (ker x)) = ent (ker x) + HZ - tie false (ker x) (ker x)
  cases c
  --> ⊢ ent (send false (ker x)) = ent (ker x) + HZ - tie false (ker x) (ker x)
  · simpa [tie] using ent_send_add (meas_ker x) .zero
  --> ⊢ ent (send true (ker x)) = ent (ker x) + HZ - tie false (ker x) (ker x)
  · simpa [tie] using ent_send_add .zero (meas_ker x)

theorem amb_cons (c : Bool) (x : Word) : amb (c :: x) = amb x + amb1 x := by
  have := condEnt_cons c x
  --> this : condEnt (c :: x) = condEnt x + HZ - amb1 x
  simp only [condEnt_eq, List.length_cons, Nat.cast_succ] at this
  --> this : (↑(List.length x) + 1) * HZ - amb (c :: x) = ↑(List.length x) * HZ - amb x + HZ - amb1 x
  linarith

theorem amb1_eq (x : Word) : amb1 x = ovl (fun y => 7 / 8 * ker x y) fun y => 1 / 16 * pre false (ker x) y := by
  rw [ovl_split (meas_ker x).mul]; /-> ⊢ amb1 x = (h2 (7 / 8 * ker x []) (1 / 16 * pre false (ker x) []) + ovl (fun y => 7 / 8 * ker x (false :: y)) fun y => 1 / 16 * pre false (ker x) (false :: y)) + ovl (fun y => 7 / 8 * ker x (true :: y)) fun y => 1 / 16 * pre false (ker x) (true :: y) -/ simp [amb1, tie]

theorem amb1_nonneg (x : Word) : 0 ≤ amb1 x := ovl_nonneg (.mul ((meas_ker x).cons _)) (.mul (meas_ker x))

theorem amb1_le (x : Word) : amb1 x ≤ h2 (7 / 8) (1 / 16) := by
  rw [amb1_eq]
  --> ⊢ (ovl (fun y => 7 / 8 * ker x y) fun y => 1 / 16 * pre false (ker x) y) ≤ h2 (7 / 8) (1 / 16)
  apply ovl_le (.mul (meas_ker x)) (.mul ((meas_ker x).pre _)) <;> simp [mass_mul, mass_pre (meas_ker x)]

end
end Base

end

section -- Base.Capacity


/-! The interface to Problem.lean. Nothing after this file needs to mention it. Units are nats. -/

namespace Base
open Finset Real Filter
noncomputable section

/-- The capacity in nats. -/
def capacity : ℝ := value * log 2

theorem upper_iff {b : ℝ} : Upper b ↔ capacity ≤ b * log 2 :=
  (mul_le_mul_iff_of_pos_right (log_pos one_lt_two)).symm

theorem lower_iff {b : ℝ} : Lower b ↔ b * log 2 ≤ capacity :=
  (mul_le_mul_iff_of_pos_right (log_pos one_lt_two)).symm

/-- `p` is a probability law on the words of length `n`. Its other values don't matter. -/
structure IsLaw (n : ℕ) (p : Word → ℝ) : Prop where
  nonneg : ∀ x ∈ words n, 0 ≤ p x
  total : ∑ x ∈ words n, p x = 1

/-- The law of the output. -/
def out (n : ℕ) (p : Word → ℝ) (y : Word) : ℝ := ∑ x ∈ words n, p x * ker x y

/-- The mutual information, H(Y) + E A(X) - n H(Z). -/
def info (n : ℕ) (p : Word → ℝ) : ℝ := ent (out n p) + ∑ x ∈ words n, p x * amb x - n * HZ

variable {n : ℕ} {p f h : Word → ℝ} {c P K : ℝ}

theorem IsLaw.sum_le (hp : IsLaw n p) (le : ∀ x ∈ words n, f x ≤ c) : ∑ x ∈ words n, p x * f x ≤ c :=
  (sum_le_sum fun x hx => mul_le_mul_of_nonneg_left (le x hx) (hp.1 x hx)).trans_eq <| by
    --> ⊢ ∑ i ∈ words n, p i * c = c
    rw [← sum_mul, hp.2, one_mul]

theorem IsLaw.le_sum (hp : IsLaw n p) (le : ∀ x ∈ words n, c ≤ f x) : c ≤ ∑ x ∈ words n, p x * f x := by
  simpa using hp.sum_le fun x hx => neg_le_neg (le x hx)

theorem IsLaw.meas_out (hp : IsLaw n p) : Meas (out n p) := .sum fun x hx => (meas_ker x).mul (hp.1 x hx)

theorem IsLaw.mass_out (hp : IsLaw n p) : mass (out n p) = 1 :=
  (mass_sum fun x hx => (meas_ker x).mul (hp.1 x hx)).trans (by simp [mass_mul, hp.2])

theorem out_eq_zero {y : Word} (hy : y ∉ wordsLt (2 * n + 1)) : out n p y = 0 :=
  sum_eq_zero fun x hx => mul_eq_zero_of_right _ <| ker_eq_zero fun r => by
    --> ⊢ False
    have := r.length; simp at hx hy; /-> this : List.length x ≤ List.length y ∧ List.length y ≤ 2 * List.length x;  hx : List.length x = n;  hy : 2 * n < List.length y -/ omega

theorem sum_out_mul (n : ℕ) (p h : Word → ℝ) :
    ∑ y ∈ wordsLt (2 * n + 1), out n p y * h y = ∑ x ∈ words n, p x * W h x := by
  simp only [out, sum_mul, mul_assoc]
  --> ⊢ ∑ y ∈ wordsLt (2 * n + 1), ∑ x ∈ words n, p x * (ker x y * h y) = ∑ x ∈ words n, p x * W h x
  rw [sum_comm]
  --> ⊢ ∑ y ∈ words n, ∑ x ∈ wordsLt (2 * n + 1), p y * (ker y x * h x) = ∑ x ∈ words n, p x * W h x
  exact sum_congr rfl fun x hx => by rw [← mul_sum, ← W_eq_sum_wordsLt (by simp_all)]

theorem ent_out (n : ℕ) (p : Word → ℝ) :
    ent (out n p) = ∑ y ∈ wordsLt (2 * n + 1), negMulLog (out n p y) :=
  tsum_eq_sum fun _ hy => by simp [out_eq_zero hy]

theorem IsLaw.info_eq (hp : IsLaw n p) : info n p = ent (out n p) - ∑ x ∈ words n, p x * condEnt x := by
  rw [sum_congr rfl fun x hx => by rw [condEnt_eq, mem_words.1 hx, mul_sub], sum_sub_distrib,
    ← sum_mul, hp.2, info]
  --> ⊢ ent (out n p) + ∑ x ∈ words n, p x * amb x - ↑n * HZ = ent (out n p) - (1 * (↑n * HZ) - ∑ x ∈ words n, p x * amb x)
  ring

theorem sum_diffs (n : ℕ) (f : Word → ℝ) :
    ∑ x ∈ words n, f x = ∑ x : Fin n → Bool, f (diffs (List.ofFn x)) := by
  rw [← sum_words_comp diffs_injective length_diffs, ← sum_ofFn]

theorem IsLaw.information_eq (hp : IsLaw n p) :
    Problem.information n (fun x => p (diffs (List.ofFn x))) = info n p / log 2 := by
  have : info n p = ∑ y ∈ wordsLt (2 * n + 1), ∑ x ∈ words n, p x * ker x y * log (ker x y / out n p y) := by
    rw [hp.info_eq, sum_congr rfl fun x hx => by
      --> x : Word;  hx : x ∈ words n  ⊢ p x * condEnt x = ?m.60 x
      rw [condEnt, W_eq_sum_wordsLt (m := 2 * n + 1) (by simp_all), mul_sum], sum_comm, ent_out,
      ← sum_sub_distrib]
    --> ⊢ ∑ x ∈ wordsLt (2 * n + 1), ((out n p x).negMulLog - ∑ x_1 ∈ words n, p x_1 * (ker x_1 x * -log (ker x_1 x))) = …
    refine sum_congr rfl fun y _ => ?_
    --> y : Word;  x✝ : y ∈ wordsLt (2 * n + 1)
    --> ⊢ (out n p y).negMulLog - ∑ x ∈ words n, p x * (ker x y * -log (ker x y)) = …
    rw [negMulLog, neg_mul_comm]
    --> ⊢ out n p y * -log (out n p y) - … = …
    nth_rw 1 [out]
    --> ⊢ (∑ x ∈ words n, p x * ker x y) * -log (out n p y) - … = …
    rw [sum_mul, ← sum_sub_distrib]
    --> ⊢ ∑ x ∈ words n, (p x * ker x y * -log (out n p y) - p x * (ker x y * -log (ker x y))) = …
    refine sum_congr rfl fun x hx => ?_
    --> x : Word;  hx : x ∈ words n
    --> ⊢ p x * ker x y * -log (out n p y) - p x * (ker x y * -log (ker x y)) = …
    have nn (x hx) := mul_nonneg (hp.1 x hx) (ker_nonneg x y)
    --> nn : ∀ x ∈ words n, 0 ≤ p x * ker x y
    rcases (nn x hx).eq_or_lt with e | e
    --> e : 0 = p x * ker x y
    · simp [← mul_assoc, ← e]
    --> e : 0 < p x * ker x y
    have : 0 < out n p y := e.trans_le (single_le_sum nn hx)
    rw [log_div (right_ne_zero_of_mul e.ne') this.ne']; /-> ⊢ … = p x * ker x y * (log (ker x y) - log (out n p y)) -/ ring
  simp only [this, sum_wordsLt, out, sum_diffs, Problem.information, channel_eq_ker, logb, sum_div,
    mul_div_assoc]

theorem blockCapacity_eq (n : ℕ) :
    Problem.blockCapacity n = sSup ((info n · / log 2) '' {p | IsLaw n p}) := by
  refine congrArg sSup (Set.ext fun t => ⟨?_, ?_⟩) <;> rintro ⟨q, hq, rfl⟩
  --> q : (Fin n → Bool) → ℝ;  hq : q ∈ stdSimplex ℝ (Fin n → Bool)
  --> ⊢ Problem.information n q ∈ (fun x => info n x / log 2) '' {p | IsLaw n p}
  · have e := (diffs_injective.comp (List.ofFn_injective (n := n))).extend_apply q 0
    --> e : ∀ (a : Fin n → Bool), Function.extend (diffs ∘ List.ofFn) q 0 ((diffs ∘ List.ofFn) a) = q a
    simp only [Function.comp_apply] at e
    --> e : ∀ (a : Fin n → Bool), Function.extend (diffs ∘ List.ofFn) q 0 (diffs (List.ofFn a)) = q a
    have hp : IsLaw n ((diffs ∘ List.ofFn).extend q 0) :=
      ⟨fun x _ => by unfold Function.extend; split; exacts [hq.1 _, le_rfl], by simp only [sum_diffs, e, hq.2]⟩
    exact ⟨_, hp, by simp only [← hp.information_eq, e]⟩
  --> q : Word → ℝ;  hq : q ∈ {p | IsLaw n p}
  --> ⊢ (fun x => info n x / log 2) q ∈ Problem.information n '' stdSimplex ℝ (Fin n → Bool)
  · exact ⟨_, ⟨fun x => hq.1 _ (by simp), (sum_diffs n q).symm.trans hq.2⟩, hq.information_eq⟩

/-- Gibbs' variational principle. -/
theorem gibbs {ι : Type*} {s : Finset ι} {q h : ι → ℝ} (nn : ∀ i ∈ s, 0 ≤ q i) (one : ∑ i ∈ s, q i = 1)
    (le : ∑ i ∈ s, exp (h i) ≤ exp c) : ∑ i ∈ s, negMulLog (q i) + ∑ i ∈ s, q i * h i ≤ c := by
  have := sum_le_sum fun i hi => negMulLog_le (nn i hi) (exp_pos (h i - c))
  --> this : ∑ i ∈ s, (q i).negMulLog ≤ ∑ i ∈ s, (rexp (h i - c) - q i - q i * log (rexp (h i - c)))
  simp only [log_exp] at this
  --> this : ∑ i ∈ s, (q i).negMulLog ≤ ∑ x ∈ s, (rexp (h x - c) - q x - q x * (h x - c))
  simp only [mul_sub, sum_sub_distrib, exp_sub, ← sum_div, ← sum_mul, one] at this
  --> this : ∑ i ∈ s, (q i).negMulLog ≤ (∑ i ∈ s, rexp (h i)) / rexp c - 1 - (∑ x ∈ s, q x * h x - 1 * c)
  linarith [(div_le_one (exp_pos c)).2 le]

/-- Duality: `exp h` is an unnormalised law for the output, with pressure `P` per output symbol. -/
theorem IsLaw.info_le (hp : IsLaw n p) (le : ∀ m ≤ 2 * n, ∑ y ∈ words m, exp (h y) ≤ exp (m * P + K)) :
    info n p ≤ ∑ x ∈ words n, p x * (amb x - W h x) + n * (9 / 8 * P - HZ) + K + log (2 * n + 1) := by
  have := gibbs (s := wordsLt (2 * n + 1)) (h := fun y => h y - y.length * P) (c := log (2 * n + 1) + K)
    (fun y _ => hp.meas_out.1 y) (by simpa [hp.2] using sum_out_mul n p fun _ => 1) <| by
      --> ⊢ ∑ i ∈ wordsLt (2 * n + 1), rexp (h i - ↑(List.length i) * P) ≤ rexp (log (2 * ↑n + 1) + K)
      rw [sum_wordsLt, exp_add, exp_log (by positivity)]
      --> ⊢ ∑ m ∈ range (2 * n + 1), ∑ w ∈ words m, rexp (h w - ↑(List.length w) * P) ≤ (2 * ↑n + 1) * rexp K
      refine (sum_le_card_nsmul _ _ (exp K) fun m hm => ?_).trans (by simp)
      --> m : ℕ;  hm : m ∈ range (2 * n + 1)  ⊢ ∑ w ∈ words m, rexp (h w - ↑(List.length w) * P) ≤ rexp K
      rw [sum_congr rfl fun y hy => by rw [mem_words.1 hy, exp_sub], ← sum_div,
        div_le_iff₀' (exp_pos _), ← exp_add]
      --> ⊢ ∑ i ∈ words m, rexp (h i) ≤ rexp (↑m * P + K)
      exact le m (mem_range_succ_iff.1 hm)
  --> this : ∑ i ∈ wordsLt (2 * n + 1), (out n p i).negMulLog + ∑ i ∈ wordsLt (2 * n + 1), out n p i * (h i - ↑(List.length i) * P) ≤ log (2 * ↑n + 1) + K
  have len := hp.sum_le (f := fun x => 9 / 8 * x.length * P) (c := 9 / 8 * n * P) (by simp +contextual)
  --> len : ∑ x ∈ words n, p x * (9 / 8 * ↑(List.length x) * P) ≤ 9 / 8 * ↑n * P
  rw [sum_out_mul, ← ent_out] at this
  --> this : ent (out n p) + ∑ x ∈ words n, p x * W (fun i => h i - ↑(List.length i) * P) x ≤ log (2 * ↑n + 1) + K
  simp only [info, W_sub, W_mul_const, W_length, mul_sub, sum_sub_distrib] at this ⊢
  --> this : ent (out n p) + (∑ x ∈ words n, p x * W h x - ∑ x ∈ words n, p x * (9 / 8 * ↑(List.length x) * P)) ≤ log (2 * ↑n + 1) + K
  --> ⊢ ent (out n p) + ∑ x ∈ words n, p x * amb x - ↑n * HZ ≤ ∑ x ∈ words n, p x * amb x - ∑ x ∈ words n, p x * W h x + (↑n * (9 / 8 * P) - ↑n * HZ) + K + log (2 * ↑n + 1)
  linarith

theorem IsLaw.info_le_linear (hp : IsLaw n p) : info n p ≤ n * 4 := by
  have a := hp.info_le (h := fun _ => 0) (P := log 2) (K := 0) (by simp [exp_nat_mul, exp_log])
  --> a : info n p ≤ ∑ x ∈ words n, p x * (amb x - W (fun x => 0) x) + ↑n * (9 / 8 * log 2 - HZ) + 0 + log (2 * ↑n + 1)
  have b := hp.sum_le (f := amb) (c := n * HZ) fun x hx => by
    --> x : Word;  hx : x ∈ words n  ⊢ amb x ≤ ↑n * HZ
    simpa [condEnt_eq, mem_words.1 hx] using condEnt_nonneg x
  --> b : ∑ x ∈ words n, p x * amb x ≤ ↑n * HZ
  simp only [W_const, sub_zero] at a
  --> a : info n p ≤ ∑ x ∈ words n, p x * amb x + ↑n * (9 / 8 * log 2 - HZ) + 0 + log (2 * ↑n + 1)
  nlinarith [log_le_sub_one_of_pos (x := 2 * n + 1) (by positivity), log_two_lt_d9, n.cast_nonneg (α := ℝ)]

theorem isLaw_uniform (n : ℕ) : IsLaw n fun _ => (2 ^ n)⁻¹ := ⟨by simp, by simp⟩

theorem IsLaw.le_block (hp : IsLaw n p) (hn : 0 < n) (le : n * c ≤ info n p) :
    c / log 2 ≤ Problem.blockCapacity n / n := by
  rw [le_div_iff₀' (by positivity), blockCapacity_eq, ← mul_div_assoc]
  --> ⊢ ↑n * c / log 2 ≤ sSup ((fun x => info n x / log 2) '' {p | IsLaw n p})
  refine le_csSup_of_le ⟨n * 4 / log 2, ?_⟩ ⟨p, hp, rfl⟩ (div_le_div_of_nonneg_right le (by positivity))
  --> ⊢ ↑n * 4 / log 2 ∈ upperBounds ((fun x => info n x / log 2) '' {p | IsLaw n p})
  rintro _ ⟨q, hq, rfl⟩
  --> q : Word → ℝ;  hq : q ∈ {p | IsLaw n p}  ⊢ (fun x => info n x / log 2) q ≤ ↑n * 4 / log 2
  exact div_le_div_of_nonneg_right hq.info_le_linear (by positivity)

theorem block_le (hn : 0 < n) (le : ∀ p, IsLaw n p → info n p ≤ n * c) :
    Problem.blockCapacity n / n ≤ c / log 2 := by
  rw [div_le_iff₀' (by positivity), blockCapacity_eq, ← mul_div_assoc]
  --> ⊢ sSup ((fun x => info n x / log 2) '' {p | IsLaw n p}) ≤ ↑n * c / log 2
  refine csSup_le ⟨_, _, isLaw_uniform n, rfl⟩ ?_
  --> ⊢ ∀ b ∈ (fun x => info n x / log 2) '' {p | IsLaw n p}, b ≤ ↑n * c / log 2
  rintro _ ⟨q, hq, rfl⟩
  --> q : Word → ℝ;  hq : q ∈ {p | IsLaw n p}  ⊢ (fun x => info n x / log 2) q ≤ ↑n * c / log 2
  exact div_le_div_of_nonneg_right (le q hq) (by positivity)

theorem capacity_le_of_info (H : ∀ ε > 0, ∀ᶠ n in atTop, ∀ p, IsLaw n p → info n p ≤ n * (c + ε)) :
    capacity ≤ c := by
  refine le_of_forall_pos_le_add fun ε hε => (le_div_iff₀ (by positivity)).1 <|
    limsup_le_of_le (isCoboundedUnder_le_of_eventually_le _ (x := -HZ / log 2) ?_) ?_
  --> ε : ℝ;  hε : 0 < ε  ⊢ ∀ᶠ (i : ℕ) in atTop, -HZ / log 2 ≤ Problem.blockCapacity i / ↑i
  all_goals filter_upwards [eventually_gt_atTop 0, H ε hε] with n hn le
  --> n : ℕ;  hn : 0 < n;  le : ∀ (p : Word → ℝ), IsLaw n p → info n p ≤ ↑n * (c + ε)
  --> ⊢ -HZ / log 2 ≤ Problem.blockCapacity n / ↑n
  · have hp := isLaw_uniform n
    --> hp : IsLaw n fun x => (2 ^ n)⁻¹
    refine hp.le_block hn ?_
    --> ⊢ ↑n * -HZ ≤ info n fun x => (2 ^ n)⁻¹
    rw [info]
    --> ⊢ ↑n * -HZ ≤ ent (out n fun x => (2 ^ n)⁻¹) + ∑ x ∈ words n, (2 ^ n)⁻¹ * amb x - ↑n * HZ
    linarith [ent_nonneg hp.meas_out hp.mass_out.le, hp.le_sum fun x _ => amb_nonneg x]
  --> n : ℕ;  hn : 0 < n;  le : ∀ (p : Word → ℝ), IsLaw n p → info n p ≤ ↑n * (c + ε)
  --> ⊢ Problem.blockCapacity n / ↑n ≤ (c + ε) / log 2
  · exact block_le hn le

theorem le_capacity_of_info (H : ∀ ε > 0, ∃ᶠ n in atTop, ∃ p, IsLaw n p ∧ n * (c - ε) ≤ info n p) :
    c ≤ capacity := by
  refine le_of_forall_sub_le fun ε hε => (div_le_iff₀ (by positivity)).1 <|
    le_limsup_of_frequently_le (((H ε hε).and_eventually (eventually_gt_atTop 0)).mono ?_) <|
    isBoundedUnder_of_eventually_le <|
    (eventually_gt_atTop 0).mono fun n hn => block_le hn fun _ => IsLaw.info_le_linear
  --> ε : ℝ;  hε : ε > 0
  --> ⊢ ∀ (x : ℕ), (∃ p, IsLaw x p ∧ ↑x * (c - ε) ≤ info x p) ∧ 0 < x → (c - ε) / log 2 ≤ Problem.blockCapacity x / ↑x
  rintro n ⟨⟨p, hp, le⟩, hn⟩
  --> n : ℕ;  hn : 0 < n;  p : Word → ℝ;  hp : IsLaw n p;  le : ↑n * (c - ε) ≤ info n p
  --> ⊢ (c - ε) / log 2 ≤ Problem.blockCapacity n / ↑n
  exact hp.le_block hn le

/-- A false upper bound is refuted by one input law, as long as you like. For random testing. -/
theorem exists_law_of_lt_capacity (lt : c < capacity) :
    ∃ ε > 0, ∃ᶠ n in atTop, ∃ p, IsLaw n p ∧ n * (c + ε) < info n p := by
  simpa [frequently_atTop] using mt capacity_le_of_info lt.not_ge

theorem eventually_const_le {ε : ℝ} (hε : 0 < ε) (K : ℝ) : ∀ᶠ n : ℕ in atTop, K ≤ n * ε :=
  (tendsto_natCast_atTop_atTop.atTop_mul_const hε).eventually_ge_atTop K

theorem eventually_log_le {ε : ℝ} (hε : 0 < ε) (K : ℝ) :
    ∀ᶠ n : ℕ in atTop, K + log (2 * n + 1) ≤ n * ε := by
  filter_upwards [eventually_const_le (half_pos hε) (K + ε - log (ε / 4))] with n hn
  --> n : ℕ;  hn : K + ε - log (ε / 4) ≤ ↑n * (ε / 2)
  have := log_le_self (x := (2 * n + 1) * (ε / 4)) (by positivity)
  --> this : log ((2 * ↑n + 1) * (ε / 4)) ≤ (2 * ↑n + 1) * (ε / 4)
  rw [log_mul (by positivity) (by positivity)] at this
  --> this : log (2 * ↑n + 1) + log (ε / 4) ≤ (2 * ↑n + 1) * (ε / 4)
  linarith

/-- UPPER BOUND, with o(n) slack. Take `P = 0` and `h = log Q` for a sub-probability `Q`. -/
theorem capacity_le_of_dual (H : ∀ ε > 0, ∀ᶠ n : ℕ in atTop, ∃ h : Word → ℝ,
    (∀ m ≤ 2 * n, ∑ y ∈ words m, exp (h y) ≤ exp (m * P + n * ε)) ∧
      ∀ x ∈ words n, amb x - W h x ≤ n * (c + ε)) : capacity ≤ c + 9 / 8 * P - HZ := by
  refine capacity_le_of_info fun ε hε => ?_
  --> ε : ℝ;  hε : ε > 0
  --> ⊢ ∀ᶠ (n : ℕ) in atTop, ∀ (p : Word → ℝ), IsLaw n p → info n p ≤ ↑n * (c + 9 / 8 * P - HZ + ε)
  have pos : 0 < ε / 3 := by positivity
  filter_upwards [H _ pos, eventually_log_le pos 0] with n ⟨h, a, b⟩ l p hp
  --> n : ℕ;  h : Word → ℝ;  a : ∀ m ≤ 2 * n, ∑ y ∈ words m, rexp (h y) ≤ rexp (↑m * P + ↑n * (ε / 3))
  --> b : ∀ x ∈ words n, amb x - W h x ≤ ↑n * (c + ε / 3);  l : 0 + log (2 * ↑n + 1) ≤ ↑n * (ε / 3)
  --> p : Word → ℝ;  hp : IsLaw n p
  linarith [hp.info_le a, hp.sum_le b]

/-- UPPER BOUND, with constant slack. -/
theorem capacity_le_of_const {K' : ℝ} (pressure : ∀ m, ∑ y ∈ words m, exp (h y) ≤ exp (m * P) * K)
    (cover : ∀ x, amb x - W h x ≤ x.length * c + K') : capacity ≤ c + 9 / 8 * P - HZ := by
  refine capacity_le_of_dual fun ε hε => ?_
  --> ε : ℝ;  hε : ε > 0
  --> ⊢ ∀ᶠ (n : ℕ) in atTop, ∃ h, (∀ m ≤ 2 * n, ∑ y ∈ words m, rexp (h y) ≤ rexp (↑m * P + ↑n * ε)) ∧ ∀ x ∈ words n, amb x - W h x ≤ ↑n * (c + ε)
  filter_upwards [eventually_const_le hε K, eventually_const_le hε K'] with n a b
  --> n : ℕ;  a : K ≤ ↑n * ε;  b : K' ≤ ↑n * ε
  refine ⟨h, fun m _ => (pressure m).trans ?_, fun x hx => (cover x).trans ?_⟩
  --> m : ℕ;  x✝ : m ≤ 2 * n  ⊢ rexp (↑m * P) * K ≤ rexp (↑m * P + ↑n * ε)
  · rw [exp_add]; gcongr; /-> ⊢ K ≤ rexp (↑n * ε) -/ linarith [add_one_le_exp (n * ε)]
  --> x : Word;  hx : x ∈ words n  ⊢ ↑(List.length x) * c + K' ≤ ↑n * (c + ε)
  · rw [mem_words.1 hx]; /-> ⊢ ↑n * c + K' ≤ ↑n * (c + ε) -/ linarith

/-- LOWER BOUND, with constant slack. `le_capacity_of_info` allows o(n). -/
theorem le_capacity_of_const (H : ∃ᶠ n in atTop, ∃ p, IsLaw n p ∧ n * c - K ≤ info n p) : c ≤ capacity :=
  le_capacity_of_info fun _ hε => (H.and_eventually (eventually_const_le hε K)).mono
    fun _ ⟨⟨p, hp, a⟩, b⟩ => ⟨p, hp, by linarith⟩

end
end Base

end

section -- Lo.Source


/-! A stationary hidden Markov input, and a lower bound on the entropy of its output. -/

namespace Lo
open Base Finset Real
noncomputable section

structure Chain where
  D : ℕ
  A : Bool → ℕ → ℕ → ℝ
  p : ℕ → ℝ
  A0 : ∀ c i j, 0 ≤ A c i j
  p0 : ∀ i, 0 ≤ p i
  row : ∀ i < D, ∑ j ∈ range D, (A false i j + A true i j) = 1
  col : ∀ j < D, ∑ i ∈ range D, p i * (A false i j + A true i j) = p j
  one : ∑ i ∈ range D, p i = 1

/-- Weights of the hidden states, with no symbol or one symbol waiting to be output. -/
abbrev St := (ℕ → ℝ) × (Bool → ℕ → ℝ)

namespace Chain
variable (C : Chain) {b b' : ℕ → ℝ} {s t : St}

def mv (c : Bool) (b : ℕ → ℝ) (i : ℕ) : ℝ := ∑ j ∈ range C.D, C.A c i j * b j

def avg (b : ℕ → ℝ) : ℝ := ∑ i ∈ range C.D, C.p i * b i

theorem mv_nonneg (h : 0 ≤ b) (c) : 0 ≤ C.mv c b := fun _ => sum_nonneg fun j _ => mul_nonneg (C.A0 ..) (h j)

theorem avg_mono (h : ∀ i < C.D, b i ≤ b' i) : C.avg b ≤ C.avg b' :=
  sum_le_sum fun i hi => mul_le_mul_of_nonneg_left (h i (mem_range.1 hi)) (C.p0 i)

@[simp] theorem avg_const (a : ℝ) : C.avg (fun _ => a) = a := by rw [avg, ← sum_mul, C.one, one_mul]

theorem avg_mv (b) : C.avg (C.mv false b) + C.avg (C.mv true b) = C.avg b := by
  simp only [avg, mv, ← sum_add_distrib, mul_sum]
  --> ⊢ ∑ x ∈ range C.D, ∑ x_1 ∈ range C.D, (C.p x * (C.A false x x_1 * b x_1) + C.p x * (C.A true x x_1 * b x_1)) = ∑ i ∈ range C.D, C.p i * b i
  rw [sum_comm]
  --> ⊢ ∑ y ∈ range C.D, ∑ x ∈ range C.D, (C.p x * (C.A false x y * b y) + C.p x * (C.A true x y * b y)) = ∑ i ∈ range C.D, C.p i * b i
  refine sum_congr rfl fun j hj => ?_
  --> j : ℕ;  hj : j ∈ range C.D
  --> ⊢ ∑ x ∈ range C.D, (C.p x * (C.A false x j * b j) + C.p x * (C.A true x j * b j)) = C.p j * b j
  rw [← C.col j (mem_range.1 hj), sum_mul]
  --> ⊢ … = ∑ i ∈ range C.D, C.p i * (C.A false i j + C.A true i j) * b j
  congr; ext; /-> ⊢ C.p x✝ * (C.A false x✝ j * b j) + C.p x✝ * (C.A true x✝ j * b j) = C.p x✝ * (C.A false x✝ j + C.A true x✝ j) * b j -/ ring

/-- The mean of `b` at the last state, on the event that the last symbols are these, latest first. -/
def pr : Word → (ℕ → ℝ) → ℝ
  | [], b => C.avg b
  | c :: x, b => pr x (C.mv c b)

theorem pr_nonneg (h : 0 ≤ b) (x) : 0 ≤ C.pr x b := by
  induction x generalizing b with
  --> ⊢ 0 ≤ C.pr [] b
  | nil => exact (C.avg_const 0).ge.trans (C.avg_mono fun j _ => h j)
  --> c : Bool;  x : List Bool;  ih : ∀ {b : ℕ → ℝ}, 0 ≤ b → 0 ≤ C.pr x b  ⊢ 0 ≤ C.pr (c :: x) b
  | cons c x ih => exact ih (C.mv_nonneg h c)

theorem pr_eq (x b) : C.pr x b = ∑ i ∈ range C.D, b i * C.pr x (Pi.single i 1) := by
  obtain ⟨w, h⟩ : ∃ w : ℕ → ℝ, ∀ b, C.pr x b = ∑ i ∈ range C.D, w i * b i := by
    induction x with
    --> ⊢ ∃ w, ∀ (b : ℕ → ℝ), C.pr [] b = ∑ i ∈ range C.D, w i * b i
    | nil => exact ⟨_, fun _ => rfl⟩
    | cons c x ih =>
      --> c : Bool;  x : List Bool;  ih : ∃ w, ∀ (b : ℕ → ℝ), C.pr x b = ∑ i ∈ range C.D, w i * b i
      --> ⊢ ∃ w, ∀ (b : ℕ → ℝ), C.pr (c :: x) b = ∑ i ∈ range C.D, w i * b i
      obtain ⟨w, h⟩ := ih
      --> w : ℕ → ℝ;  h : ∀ (b : ℕ → ℝ), C.pr x b = ∑ i ∈ range C.D, w i * b i
      refine ⟨fun j => ∑ i ∈ range C.D, w i * C.A c i j, fun b => ?_⟩
      --> ⊢ C.pr (c :: x) b = ∑ i ∈ range C.D, (fun j => ∑ i ∈ range C.D, w i * C.A c i j) i * b i
      simp only [pr, h, mv, mul_sum, sum_mul, mul_assoc]
      --> ⊢ ∑ i ∈ range C.D, ∑ i_1 ∈ range C.D, w i * (C.A c i i_1 * b i_1) = ∑ x ∈ range C.D, ∑ x_1 ∈ range C.D, w x_1 * (C.A c x_1 x * b x)
      exact sum_comm
  exact (h b).trans (sum_congr rfl (by simp +contextual [h, Pi.single_apply, mul_comm]))

theorem sum_pr (n b) : ∑ x ∈ words n, C.pr x b = C.avg b := by
  induction n generalizing b <;> simp [sum_words_cons, pr, sum_add_distrib, avg_mv, *]

theorem isLaw (n) : IsLaw n (C.pr · 1) := ⟨fun x _ => C.pr_nonneg zero_le_one x, (C.sum_pr ..).trans (C.avg_const 1)⟩

/-- The output laws for all input lengths below `N`, added up. -/
def tot (N : ℕ) (b : ℕ → ℝ) (y : Word) : ℝ := ∑ n ∈ range N, out n (C.pr · b) y

theorem meas_out (h : 0 ≤ b) (n) : Meas (out n (C.pr · b)) := .sum fun x _ => (meas_ker x).mul (C.pr_nonneg h x)

theorem meas_tot (h : 0 ≤ b) (N) : Meas (C.tot N b) := .sum fun n _ => C.meas_out h n

theorem mass_tot (h : 0 ≤ b) (N) : mass (C.tot N b) = N * C.avg b := by
  have (n : ℕ) : mass (out n (C.pr · b)) = _ := mass_sum fun x _ => (meas_ker x).mul (C.pr_nonneg h x)
  --> this : ∀ (n : ℕ), mass (out n fun x => C.pr x b) = ∑ i ∈ words n, mass fun y => (fun x => C.pr x b) i * ker i y
  exact (mass_sum fun n _ => C.meas_out h n).trans (by simp [this, mass_mul, sum_pr])

theorem tot_eq (N b) : C.tot N b = fun y => ∑ i ∈ range C.D, b i * C.tot N (Pi.single i 1) y := by
  ext y
  --> y : Word  ⊢ C.tot N b y = ∑ i ∈ range C.D, b i * C.tot N (Pi.single i 1) y
  simp only [tot, out, C.pr_eq _ b, ← sum_wordsLt, mul_sum, sum_mul, mul_assoc]
  --> ⊢ ∑ x ∈ wordsLt N, ∑ x_1 ∈ range C.D, b x_1 * (C.pr x (Pi.single x_1 1) * ker x y) = ∑ x ∈ range C.D, ∑ i ∈ wordsLt N, b x * (C.pr i (Pi.single x 1) * ker i y)
  exact sum_comm

theorem tot_succ (N b a y) : C.tot (N + 1) b (a :: y) = 7 / 8 * C.tot N (C.mv a b) y
    + 1 / 16 * (pre false (C.tot N (C.mv a b)) y + pre true (C.tot N (C.mv (!a) b)) y) := by
  rw [tot, sum_range_succ']
  --> ⊢ ∑ k ∈ range N, out (k + 1) (fun x => C.pr x b) (a :: y) + out 0 (fun x => C.pr x b) (a :: y) = …
  rcases y with _ | ⟨_ | _, y⟩ <;> cases a <;>
    simp [tot, out, sum_words_cons, ker_cons, pr, mul_sum, ← sum_add_distrib] <;> congr! 2 <;> ring

def pin (b b' : ℕ → ℝ) : ℝ := C.avg fun i => h2 (b i) (b' i)

theorem pin_le (h : 0 ≤ b) (h' : 0 ≤ b') (N : ℕ) : N * C.pin b b' ≤ ovl (C.tot N b) (C.tot N b') := by
  have e (i : ℕ) : 0 ≤ (Pi.single i 1 : ℕ → ℝ) := by simp
  rw [C.tot_eq N b, C.tot_eq N b', pin, avg, mul_sum]
  --> ⊢ ∑ i ∈ range C.D, ↑N * (C.p i * h2 (b i) (b' i)) ≤ ovl (fun y => ∑ i ∈ range C.D, b i * C.tot N (Pi.single i 1) y) fun y => ∑ i ∈ range C.D, b' i * C.tot N (Pi.single i 1) y
  refine le_trans (sum_le_sum fun i hi => ?_) (le_ovl_sum (fun i _ => (C.meas_tot (e i) N).mul (h i))
    fun i _ => (C.meas_tot (e i) N).mul (h' i))
  --> i : ℕ;  hi : i ∈ range C.D
  --> ⊢ ↑N * (C.p i * h2 (b i) (b' i)) ≤ ovl (fun y => b i * C.tot N (Pi.single i 1) y) fun y => b' i * C.tot N (Pi.single i 1) y
  simp [ovl_self, C.mass_tot (e i), avg, Pi.single_apply, hi, mul_assoc]

theorem pin_le_mv (h : 0 ≤ b) (h' : 0 ≤ b') : C.pin b b' ≤ ∑ c, C.pin (C.mv c b) (C.mv c b') := by
  rw [pin, ← avg_mv, Fintype.sum_bool, add_comm]
  --> ⊢ C.avg (C.mv true fun i => h2 (b i) (b' i)) + C.avg (C.mv false fun i => h2 (b i) (b' i)) ≤ C.pin (C.mv true b) (C.mv true b') + C.pin (C.mv false b) (C.mv false b')
  gcongr <;> refine C.avg_mono fun i _ => ?_ <;> simp only [mv, ← h2_mul] <;>
    exact le_h2_sum (fun j _ => mul_nonneg (C.A0 ..) (h j)) fun j _ => mul_nonneg (C.A0 ..) (h' j)

def next (a : Bool) (s : St) : St := (fun i => 7 / 8 * C.mv a s.1 i + 1 / 16 * s.2 a i, fun c => C.mv (a ^^ c) s.1)

theorem next_nonneg (h : 0 ≤ s) (a) : 0 ≤ C.next a s :=
  ⟨fun i => add_nonneg (mul_nonneg (by norm_num) (C.mv_nonneg h.1 a i)) (mul_nonneg (by norm_num) (h.2 a i)),
    fun _ => C.mv_nonneg h.1 _⟩

def law (N : ℕ) (s : St) (y : Word) : ℝ := C.tot N s.1 y + 1 / 16 * ∑ a, pre a (C.tot N (s.2 a)) y

theorem meas_law (h : 0 ≤ s) (N) : Meas (C.law N s) :=
  (C.meas_tot h.1 N).add (.mul (.sum fun a _ => (C.meas_tot (h.2 a) N).pre a))

theorem law_next (N a s y) : C.law N (C.next a s) y = C.tot (N + 1) s.1 (a :: y) + 1 / 16 * C.tot N (s.2 a) y := by
  have : C.tot N (C.next a s).1 y = 7 / 8 * C.tot N (C.mv a s.1) y + 1 / 16 * C.tot N (s.2 a) y := by
    rw [tot_eq, C.tot_eq N (C.mv a _), C.tot_eq N (s.2 a)]
    --> ⊢ (fun y => ∑ i ∈ range C.D, (C.next a s).1 i * C.tot N (Pi.single i 1) y) y = 7 / 8 * (fun y => ∑ i ∈ range C.D, C.mv a s.1 i * C.tot N (Pi.single i 1) y) y + 1 / 16 * (fun y => ∑ i ∈ range C.D, s.2 a i * C.tot N (Pi.single i 1) y) y
    simp only [next, add_mul, sum_add_distrib, mul_sum, mul_assoc]
  rw [law, this, tot_succ]
  --> ⊢ 7 / 8 * C.tot N (C.mv a s.1) y + 1 / 16 * C.tot N (s.2 a) y + 1 / 16 * ∑ a_1, pre a_1 (C.tot N ((C.next a s).2 a_1)) y = 7 / 8 * C.tot N (C.mv a s.1) y + 1 / 16 * (pre false (C.tot N (C.mv a s.1)) y + pre true (C.tot N (C.mv (!a) s.1)) y) + 1 / 16 * C.tot N (s.2 a) y
  simp [next]; /-> ⊢ 7 / 8 * C.tot N (C.mv a s.1) y + 16⁻¹ * C.tot N (s.2 a) y + 16⁻¹ * (… + pre false (C.tot N (C.mv a s.1)) y) = 7 / 8 * C.tot N (C.mv a s.1) y + 16⁻¹ * (pre false (C.tot N (C.mv a s.1)) y + pre true (C.tot N (C.mv (!a) s.1)) y) + 16⁻¹ * C.tot N (s.2 a) y -/ ring

def pins (s t : St) : ℝ := C.pin s.1 t.1 + 1 / 16 * ∑ a, C.pin (s.2 a) (t.2 a)

/-- The doubt between `s` and `t`, given at most `n` output symbols and then the hidden state. -/
def V : ℕ → St → St → ℝ
  | 0, s, t => C.pins s t
  | n + 1, s, t => max (C.pins s t) (∑ a, V n (C.next a s) (C.next a t))

theorem pins_le_V (n s t) : C.pins s t ≤ C.V n s t := by cases n <;> simp [V]

theorem pins_le (hs : 0 ≤ s) (ht : 0 ≤ t) (N : ℕ) : N * C.pins s t ≤ ovl (C.law N s) (C.law N t) := by
  have m {s : St} (h : 0 ≤ s) (a) (_ : a ∈ univ) := (C.meas_tot (h.2 a) N).pre a
  --> m : ∀ {s : St}, 0 ≤ s → ∀ a ∈ univ, Meas (pre a (C.tot N (s.2 a)))
  refine le_trans ?_ (le_ovl_add (C.meas_tot hs.1 N) (C.meas_tot ht.1 N) (.mul (.sum (m hs))) (.mul (.sum (m ht))))
  --> ⊢ ↑N * C.pins s t ≤ ovl (C.tot N s.1) (C.tot N t.1) + ovl (fun y => 1 / 16 * ∑ a, pre a (C.tot N (s.2 a)) y) fun y => 1 / 16 * ∑ a, pre a (C.tot N (t.2 a)) y
  grw [ovl_mul, ← le_ovl_sum (m hs) (m ht), ← C.pin_le hs.1 ht.1, pins, mul_add, mul_left_comm, mul_sum]
  --> ⊢ ↑N * C.pin s.1 t.1 + 1 / 16 * ∑ i, ↑N * C.pin (s.2 i) (t.2 i) ≤ ↑N * C.pin s.1 t.1 + 1 / 16 * ∑ i, ovl (pre i (C.tot N (s.2 i))) (pre i (C.tot N (t.2 i)))
  gcongr with a ha
  --> a : Bool;  ha : a ∈ univ
  --> ⊢ ↑N * C.pin (s.2 a) (t.2 a) ≤ ovl (pre a (C.tot N (s.2 a))) (pre a (C.tot N (t.2 a)))
  grw [ovl_split (m hs a ha), C.pin_le (hs.2 a) (ht.2 a)]
  --> ⊢ ovl (C.tot N (s.2 a)) (C.tot N (t.2 a)) ≤ (h2 (pre a (C.tot N (s.2 a)) []) (pre a (C.tot N (t.2 a)) []) + ovl (fun y => pre a (C.tot N (s.2 a)) (false :: y)) fun y => pre a (C.tot N (t.2 a)) (false :: y)) + ovl (fun y => pre a (C.tot N (s.2 a)) (true :: y)) fun y => pre a (C.tot N (t.2 a)) (true :: y)
  cases a <;> simp

theorem tot_mono (h : 0 ≤ b) {N M} (l : N ≤ M) (y) : C.tot N b y ≤ C.tot M b y :=
  sum_le_sum_of_subset_of_nonneg (by simpa) fun n _ _ => (C.meas_out h n).1 y

theorem V_le (hs : 0 ≤ s) (ht : 0 ≤ t) (N n : ℕ) : N * C.V n s t ≤ ovl (C.law (N + n) s) (C.law (N + n) t) := by
  induction n generalizing s t with
  --> ⊢ ↑N * C.V 0 s t ≤ ovl (C.law (N + 0) s) (C.law (N + 0) t)
  | zero => exact C.pins_le hs ht N
  | succ n ih =>
    --> ih : ∀ {s t : St}, 0 ≤ s → 0 ≤ t → ↑N * C.V n s t ≤ ovl (C.law (N + n) s) (C.law (N + n) t)
    --> ⊢ ↑N * C.V (n + 1) s t ≤ ovl (C.law (N + (n + 1)) s) (C.law (N + (n + 1)) t)
    have a := C.meas_law hs (N + (n + 1))
    --> a : Meas (C.law (N + (n + 1)) s)
    have b := C.meas_law ht (N + (n + 1))
    --> b : Meas (C.law (N + (n + 1)) t)
    rw [V, mul_max_of_nonneg _ _ N.cast_nonneg]
    --> ⊢ max (↑N * C.pins s t) (↑N * ∑ a, C.V n (C.next a s) (C.next a t)) ≤ …
    apply max_le
    --> ⊢ ↑N * C.pins s t ≤ ovl (C.law (N + (n + 1)) s) (C.law (N + (n + 1)) t)
    · rcases le_total (C.pins s t) 0 with h | h
      --> h : C.pins s t ≤ 0
      · exact (mul_nonpos_of_nonneg_of_nonpos N.cast_nonneg h).trans (ovl_nonneg a b)
      --> h : 0 ≤ C.pins s t
      · grw [← C.pins_le hs ht]; gcongr; /-> ⊢ N ≤ N + (n + 1) -/ simp
    --> ⊢ ↑N * ∑ a, C.V n (C.next a s) (C.next a t) ≤ ovl (C.law (N + (n + 1)) s) (C.law (N + (n + 1)) t)
    have l {s : St} (h : 0 ≤ s) (c y) : C.law (N + n) (C.next c s) y ≤ C.law (N + (n + 1)) s (c :: y) := by
      grw [law_next, C.tot_mono (h.2 c) (Nat.le_succ _)]
      --> ⊢ C.tot (N + n + 1) s.1 (c :: y) + 1 / 16 * C.tot (N + n).succ (s.2 c) y ≤ C.law (N + (n + 1)) s (c :: y)
      cases c <;> simp [law, add_assoc]
    have k (c) := (ih (C.next_nonneg hs c) (C.next_nonneg ht c)).trans <|
      ovl_mono (C.meas_law (C.next_nonneg hs c) _) (C.meas_law (C.next_nonneg ht c) _) (a.cons c) (l hs c) (l ht c)
    --> k : ∀ (c : Bool), ↑N * C.V n (C.next c s) (C.next c t) ≤ ovl (fun y => C.law (N + (n + 1)) s (c :: y)) fun y => C.law (N + (n + 1)) t (c :: y)
    rw [ovl_split a, Fintype.sum_bool]
    --> ⊢ ↑N * (C.V n (C.next true s) (C.next true t) + C.V n (C.next false s) (C.next false t)) ≤ (h2 (C.law (N + (n + 1)) s []) (C.law (N + (n + 1)) t []) + ovl (fun y => C.law (N + (n + 1)) s (false :: y)) fun y => C.law (N + (n + 1)) t (false :: y)) + ovl (fun y => C.law (N + (n + 1)) s (true :: y)) fun y => C.law (N + (n + 1)) t (true :: y)
    linarith [k false, k true, h2_nonneg (a.1 []) (b.1 [])]

def root (n : ℕ) : ℝ := C.V n (C.next false 1) (C.next true 1)

theorem root_le (N n : ℕ) : N * C.root n ≤ ent (out (N + n) (C.pr · 1)) := by
  refine (C.V_le (C.next_nonneg zero_le_one _) (C.next_nonneg zero_le_one _) N n).trans ?_
  --> ⊢ ovl (C.law (N + n) (C.next false 1)) (C.law (N + n) (C.next true 1)) ≤ ent (out (N + n) fun x => C.pr x 1)
  generalize N + n = N
  --> ⊢ ovl (C.law N (C.next false 1)) (C.law N (C.next true 1)) ≤ ent (out N fun x => C.pr x 1)
  have a := C.meas_law zero_le_one N
  --> a : Meas (C.law N 1)
  have b := C.meas_out zero_le_one N
  --> b : Meas (out N fun x => C.pr x 1)
  have m (c) := C.meas_law (C.next_nonneg zero_le_one c) N
  --> m : ∀ (c : Bool), Meas (C.law N (C.next c 1))
  have e (c y) : C.law N 1 (c :: y) + out N (C.pr · 1) (c :: y) = C.law N (C.next c 1) y := by
    rw [law_next, tot, sum_range_succ]
    --> ⊢ … = ∑ x ∈ range N, out x (fun x => C.pr x 1.1) (c :: y) + out N (fun x => C.pr x 1.1) (c :: y) + 1 / 16 * C.tot N (1.2 c) y
    cases c <;> simp [law, tot] <;> ring
  have z : C.law N 1 [] + out N (C.pr · 1) [] = 1 := by
    simp [law, tot, ← sum_range_succ, sum_range_succ']
    --> ⊢ ∑ k ∈ range N, out (k + 1) (fun x => C.pr x 1) [] + out 0 (fun x => C.pr x 1) [] = 1
    simp [out, sum_words_cons, ker_cons, pr, Pi.one_def]
  have u (y) : C.tot N 1 y = C.tot N (C.mv false 1) y + C.tot N (C.mv true 1) y := by
    rw [tot_eq, C.tot_eq N (C.mv false 1), C.tot_eq N (C.mv true 1), ← sum_add_distrib]
    --> ⊢ (fun y => ∑ i ∈ range C.D, 1 i * C.tot N (Pi.single i 1) y) y = ∑ x ∈ range C.D, (C.mv false 1 x * C.tot N (Pi.single x 1) y + C.mv true 1 x * C.tot N (Pi.single x 1) y)
    exact sum_congr rfl fun i hi => by simp [mv, ← add_mul, ← sum_add_distrib, C.row i (mem_range.1 hi)]
  have t (y) : C.law N (C.next false 1) y + C.law N (C.next true 1) y = C.law N 1 y := by
    simp only [law_next, tot_succ]
    --> ⊢ 7 / 8 * C.tot N (C.mv false 1.1) y + 1 / 16 * (pre false (C.tot N (C.mv false 1.1)) y + pre true (C.tot N (C.mv (!false) 1.1)) y) + 1 / 16 * C.tot N (1.2 false) y + (7 / 8 * C.tot N (C.mv true 1.1) y + 1 / 16 * (pre false (C.tot N (C.mv true 1.1)) y + pre true (C.tot N (C.mv (!true) 1.1)) y) + 1 / 16 * C.tot N (1.2 true) y) = C.law N 1 y
    rcases y with _ | ⟨_ | _, y⟩ <;> simp [law, u] <;> ring
  have h1 := ent_split (a.add b)
  --> h1 : (ent fun y => C.law N 1 y + out N (fun x => C.pr x 1) y) = ((C.law N 1 [] + out N (fun x => C.pr x 1) []).negMulLog + ent fun y => C.law N 1 (false :: y) + out N (fun x => C.pr x 1) (false :: y)) + ent fun y => C.law N 1 (true :: y) + out N (fun x => C.pr x 1) (true :: y)
  have h2 := ent_add (m false) (m true)
  --> h2 : (ent fun y => C.law N (C.next false 1) y + C.law N (C.next true 1) y) = ent (C.law N (C.next false 1)) + ent (C.law N (C.next true 1)) - ovl (C.law N (C.next false 1)) (C.law N (C.next true 1))
  simp only [e, z, t, ent_add a b, negMulLog_one] at h1 h2
  --> h1 : ent (C.law N 1) + ent (out N fun x => C.pr x 1) - ovl (C.law N 1) (out N fun x => C.pr x 1) = (0 + ent fun y => C.law N (C.next false 1) y) + ent fun y => C.law N (C.next true 1) y
  --> h2 : (ent fun y => C.law N 1 y) = …
  linarith [ovl_nonneg a b]

end Chain
end
end Lo

end

section -- Lo.Mean


/-! The mean of a bounded function of the future input, by a Banach limit over its length. -/

namespace Lo
open Base Finset Real Filter Topology
noncomputable section

theorem exists_banach : ∃ L : (ℕ → ℝ) →ₗ[ℝ] ℝ, ∀ (f : ℕ → ℝ) (a b : ℝ), (∀ n, f n ∈ Set.Icc a b) →
    Tendsto (fun n : ℕ => (∑ k ∈ range (n + 1), f k) / (n + 1 : ℝ)) (hyperfilter ℕ) (𝓝 (L f)) ∧ L f ∈ Set.Icc a b := by
  let T (f : ℕ → ℝ) (a : ℝ) := Tendsto (fun n : ℕ => (∑ k ∈ range (n + 1), f k) / (n + 1 : ℝ)) (hyperfilter ℕ) (𝓝 a)
  have add {f g a b} (h : T f a) (k : T g b) : T (f + g) (a + b) := by simpa [T, sum_add_distrib, add_div] using h.add k
  have mul (c : ℝ) {f a} (h : T f a) : T (c • f) (c * a) := by simpa [T, ← mul_sum, mul_div_assoc] using h.const_mul c
  have zero : T 0 0 := by simp [T]
  let S : Submodule ℝ (ℕ → ℝ) := ⟨⟨⟨{f | ∃ a, T f a}, fun ⟨_, h⟩ ⟨_, k⟩ => ⟨_, add h k⟩⟩, 0, zero⟩, fun c _ ⟨_, h⟩ => ⟨_, mul c h⟩⟩
  obtain ⟨l, hl⟩ := Classical.axiomOfChoice fun f : S => show ∃ a, T f a from f.2
  --> l : ↥S → ℝ;  hl : ∀ (x : ↥S), T (↑x) (l x)
  obtain ⟨L, hL⟩ := LinearMap.exists_extend ⟨⟨l, fun f g => tendsto_nhds_unique (hl _) (add (hl f) (hl g))⟩,
    fun c f => tendsto_nhds_unique (hl _) (mul c (hl f))⟩
  --> L : (ℕ → ℝ) →ₗ[ℝ] ℝ;  hL : L ∘ₗ S.subtype = { toFun := l, map_add' := ⋯, map_smul' := ⋯ }
  refine ⟨L, fun f a b h => ?_⟩
  --> f : ℕ → ℝ;  a b : ℝ;  h : ∀ (n : ℕ), f n ∈ Set.Icc a b
  obtain ⟨x, m, t⟩ := (isCompact_Icc (a := a) (b := b)).ultrafilter_le_nhds'
    ((hyperfilter ℕ).map fun n : ℕ => (∑ k ∈ range (n + 1), f k) / (n + 1 : ℝ)) <| univ_mem' (f := (hyperfilter ℕ).1) fun n => by
      --> n : ℕ  ⊢ n ∈ (fun n => (∑ k ∈ range (n + 1), f k) / (↑n + 1)) ⁻¹' Set.Icc a b
      have p := card_nsmul_le_sum (range (n + 1)) f a fun k _ => (h k).1
      --> p : #(range (n + 1)) • a ≤ (range (n + 1)).sum f
      have q := sum_le_card_nsmul (range (n + 1)) f b fun k _ => (h k).2
      --> q : (range (n + 1)).sum f ≤ #(range (n + 1)) • b
      exact ⟨(le_div_iff₀' (by positivity)).2 (by simpa using p), (div_le_iff₀' (by positivity)).2 (by simpa using q)⟩
  --> x : ℝ;  m : x ∈ Set.Icc a b
  --> t : ↑(Ultrafilter.map (fun n => (∑ k ∈ range (n + 1), f k) / (↑n + 1)) (hyperfilter ℕ)) ≤ 𝓝 x
  obtain rfl : L f = x := congr($hL ⟨f, x, t⟩).trans (tendsto_nhds_unique (hl _) t)
  exact ⟨t, m⟩

def banach : (ℕ → ℝ) →ₗ[ℝ] ℝ := exists_banach.choose

variable {f : ℕ → ℝ} {g h : Word → ℝ} {a b : ℝ} {i : ℕ}

theorem banach_shift (h : ∀ n, f n ∈ Set.Icc a b) : banach (fun n => f (n + 1)) = banach f := by
  have z : Tendsto (fun n : ℕ => (f (n + 1) - f 0) / (n + 1)) atTop (𝓝 0) :=
    tendsto_bdd_div_atTop_nhds_zero (.of_forall fun n => sub_le_sub_right (h _).1 _)
      (.of_forall fun n => sub_le_sub_right (h _).2 _) (tendsto_natCast_atTop_atTop.atTop_add tendsto_const_nhds)
  refine (tendsto_nhds_unique (exists_banach.choose_spec _ a b fun n => h _).1 <|
    ((exists_banach.choose_spec f a b h).1.add (z.mono_left Nat.hyperfilter_le_atTop)).congr fun n => ?_).trans (add_zero _)
  --> n : ℕ
  --> ⊢ (∑ k ∈ range (n + 1), f k) / (↑n + 1) + (f (n + 1) - f 0) / (↑n + 1) = (∑ k ∈ range (n + 1), f (k + 1)) / (↑n + 1)
  rw [← add_div, ← add_sub_assoc, ← sum_range_succ, sum_range_succ', add_sub_cancel_right]

namespace Chain
variable (C : Chain)

def ahead (n i : ℕ) (g : Word → ℝ) : ℝ := ∑ d ∈ words n, d.foldr C.mv 1 i * g d

theorem ahead_succ (n i g) : C.ahead (n + 1) i g = ∑ c, C.mv c (C.ahead n · fun d => g (c :: d)) i := by
  simp only [ahead, sum_words_cons, sum_add_distrib, List.foldr_cons, mv, mul_sum, sum_mul, mul_assoc,
    Fintype.sum_bool, sum_comm (s := words n), add_comm]

theorem ahead_mem (hi : i < C.D) (h : ∀ d, g d ∈ Set.Icc a b) (n) : C.ahead n i g ∈ Set.Icc a b := by
  induction n generalizing i g with
  --> ⊢ C.ahead 0 i g ∈ Set.Icc a b
  | zero => simpa [ahead] using h []
  | succ n ih =>
    --> ih : ∀ {g : Word → ℝ} {i : ℕ}, i < C.D → (∀ (d : Word), g d ∈ Set.Icc a b) → C.ahead n i g ∈ Set.Icc a b
    --> ⊢ C.ahead (n + 1) i g ∈ Set.Icc a b
    simp only [ahead_succ, mv, ← sum_product']
    --> ⊢ (∑ x ∈ univ ×ˢ range C.D, C.A x.1 i x.2 * C.ahead n x.2 fun d => g (x.1 :: d)) ∈ Set.Icc a b
    refine (convex_Icc a b).sum_mem (fun _ _ => C.A0 ..) ?_ fun j hj => ih (by simpa using hj) fun _ => h _
    --> ⊢ ∑ i_1 ∈ univ ×ˢ range C.D, C.A i_1.1 i i_1.2 = 1
    simpa [sum_product, sum_add_distrib, add_comm] using C.row i hi

def mean (i : ℕ) : (Word → ℝ) →ₗ[ℝ] ℝ := banach ∘ₗ ⟨⟨fun g n => C.ahead n i g,
  fun _ _ => by ext; simp [ahead, mul_add, sum_add_distrib]⟩, fun _ _ => by ext; /-> ⊢ { toFun := fun g n => C.ahead n i g, map_add' := ⋯ }.toFun (x✝² • x✝¹) x✝ = ((RingHom.id ℝ) x✝² • { toFun := fun g n => C.ahead n i g, map_add' := ⋯ }.toFun x✝¹) x✝ -/ simp [ahead, mul_sum, mul_left_comm]⟩

theorem mean_mem (hi : i < C.D) (h : ∀ d, g d ∈ Set.Icc a b) : C.mean i g ∈ Set.Icc a b :=
  (exists_banach.choose_spec _ a b (C.ahead_mem hi h)).2

theorem sum_mean (w : ℕ → ℝ) (g) :
    ∑ j ∈ range C.D, w j * C.mean j g = banach fun n => ∑ j ∈ range C.D, w j * C.ahead n j g := by
  simp only [← sum_fn, map_sum]
  --> ⊢ ∑ j ∈ range C.D, w j * (C.mean j) g = ∑ x ∈ range C.D, banach fun a => w x * C.ahead a x g
  exact sum_congr rfl fun j _ => (banach.map_smul ..).symm

theorem mean_step (hi : i < C.D) (h : ∀ d, g d ∈ Set.Icc a b) :
    C.mean i g = ∑ c, C.mv c (C.mean · fun d => g (c :: d)) i := by
  refine (banach_shift (C.ahead_mem hi h)).symm.trans ?_
  --> ⊢ (banach fun n => C.ahead (n + 1) i g) = ∑ c, C.mv c (fun x => (C.mean x) fun d => g (c :: d)) i
  simp only [ahead_succ, mv, sum_mean, ← map_sum, sum_fn]

theorem avg_ahead (n g) : C.avg (C.ahead n · g) = ∑ x ∈ words n, C.pr x 1 * g x.reverse := by
  have this (x b) : C.pr x b = C.avg (x.reverse.foldr C.mv b) := by induction x generalizing b <;> simp [pr, *]
  rw [← sum_words_reverse]
  --> ⊢ (C.avg fun x => C.ahead n x g) = ∑ w ∈ words n, C.pr (List.reverse w) 1 * g (List.reverse w).reverse
  simp only [this, avg, ahead, List.reverse_reverse, mul_sum, sum_mul, mul_assoc]
  --> ⊢ ∑ i ∈ range C.D, ∑ i_1 ∈ words n, C.p i * (List.foldr C.mv 1 i_1 i * g i_1) = ∑ x ∈ words n, ∑ x_1 ∈ range C.D, C.p x_1 * (List.foldr C.mv 1 x x_1 * g x)
  exact sum_comm

/-- If `g` is the increment of something at most `amb + 1`, its mean is a lower bound on the rate of `amb`. -/
theorem le_capacity (hg : ∀ d, g d ∈ Set.Icc a b) (h0 : h [] = 0) (hs : ∀ c d, h (c :: d) = h d + g d)
    (le : ∀ d, h d ≤ amb d + 1) (m : ℕ) : C.root m + C.avg (C.mean · g) - HZ ≤ capacity := by
  have e (n) : ∑ k ∈ range n, C.avg (C.ahead k · g) = C.avg (C.ahead n · h) := by
    induction n with
    --> ⊢ (∑ k ∈ range 0, C.avg fun x => C.ahead k x g) = C.avg fun x => C.ahead 0 x h
    | zero => simp [ahead, h0]
    | succ n ih =>
      --> ih : (∑ k ∈ range n, C.avg fun x => C.ahead k x g) = C.avg fun x => C.ahead n x h
      --> ⊢ (∑ k ∈ range (n + 1), C.avg fun x => C.ahead k x g) = C.avg fun x => C.ahead (n + 1) x h
      have := C.avg_mv (C.ahead n · fun d => h d + g d)
      --> this : C.avg (C.mv false fun x => C.ahead n x fun d => h d + g d) + C.avg (C.mv true fun x => C.ahead n x fun d => h d + g d) = C.avg fun x => C.ahead n x fun d => h d + g d
      simp only [sum_range_succ, ih, ahead_succ, hs, Fintype.sum_bool]
      --> ⊢ ((C.avg fun x => C.ahead n x h) + C.avg fun x => C.ahead n x g) = C.avg fun x => C.mv true (fun x => C.ahead n x fun d => h d + g d) x + C.mv false (fun x => C.ahead n x fun d => h d + g d) x
      simp only [avg, ahead, mul_add, sum_add_distrib] at this ⊢
      linarith
  have t := (exists_banach.choose_spec (fun n => C.avg (C.ahead n · g)) a b fun n =>
    ⟨(C.avg_const a).ge.trans (C.avg_mono fun i hi => (C.ahead_mem hi hg n).1),
      (C.avg_mono fun i hi => (C.ahead_mem hi hg n).2).trans_eq (C.avg_const b)⟩).1
  --> t : Tendsto (fun n => (∑ k ∈ range (n + 1), C.avg fun x => C.ahead k x g) / (↑n + 1)) (↑(hyperfilter ℕ)) (𝓝 (exists_banach.choose fun n => C.avg fun x => C.ahead n x g))
  refine le_capacity_of_info fun ε hε => (tendsto_add_atTop_nat 1).frequently <|
    (Eventually.frequently ?_).filter_mono Nat.hyperfilter_le_atTop
  --> ε : ℝ;  hε : ε > 0
  --> ⊢ ∀ᶠ (x : ℕ) in ↑(hyperfilter ℕ), ∃ p, IsLaw (x + 1) p ∧ ↑(x + 1) * (… - ε) ≤ info (x + 1) p
  filter_upwards [t.eventually_const_lt ((sub_lt_self (C.avg (C.mean · g)) (half_pos hε)).trans_eq (C.sum_mean ..)),
    Nat.hyperfilter_le_atTop (eventually_const_le (half_pos hε) (m * C.root m + 1)),
    Nat.hyperfilter_le_atTop (eventually_ge_atTop m)] with n h1 h2 h3
  --> n : ℕ
  --> h1 : (C.avg fun x => (C.mean x) g) - ε / 2 < (∑ k ∈ range (n + 1), C.avg fun x => C.ahead k x g) / (↑n + 1)
  --> h2 : ↑m * C.root m + 1 ≤ ↑n * (ε / 2);  h3 : m ≤ n
  --> ⊢ ∃ p, IsLaw (n + 1) p ∧ ↑(n + 1) * ((C.root m + C.avg fun x => (C.mean x) g) - HZ - ε) ≤ info (n + 1) p
  have l := C.isLaw (n + 1)
  --> l : IsLaw (n + 1) fun x => C.pr x 1
  have r := C.root_le (n + 1 - m) m
  --> r : ↑(n + 1 - m) * C.root m ≤ ent (out (n + 1 - m + m) fun x => C.pr x 1)
  have s := l.sum_le (f := fun x => h x.reverse - amb x) (c := 1) fun x _ => by linarith [le x.reverse, amb_reverse x]
  --> s : ∑ x ∈ words (n + 1), C.pr x 1 * (h (List.reverse x) - amb x) ≤ 1
  rw [Nat.sub_add_cancel (by omega), Nat.cast_sub (by omega)] at r
  --> r : (↑(n + 1) - ↑m) * C.root m ≤ ent (out (n + 1) fun x => C.pr x 1)
  rw [e, avg_ahead, lt_div_iff₀ (by positivity)] at h1
  --> h1 : ((C.avg fun x => (C.mean x) g) - ε / 2) * (↑n + 1) < ∑ x ∈ words (n + 1), C.pr x 1 * h (List.reverse x)
  refine ⟨_, l, ?_⟩
  --> ⊢ ↑(n + 1) * ((C.root m + C.avg fun x => (C.mean x) g) - HZ - ε) ≤ info (n + 1) fun x => C.pr x 1
  simp only [info, mul_sub, sum_sub_distrib, Nat.cast_succ] at r s ⊢
  --> r : (↑n + 1 - ↑m) * C.root m ≤ ent (out (n + 1) fun x => C.pr x 1)
  --> s : ∑ x ∈ words (n + 1), C.pr x 1 * h (List.reverse x) - ∑ x ∈ words (n + 1), C.pr x 1 * amb x ≤ 1
  --> ⊢ (↑n + 1) * … - (↑n + 1) * HZ - (↑n + 1) * ε ≤ ent (out (n + 1) fun x => C.pr x 1) + ∑ x ∈ words (n + 1), C.pr x 1 * amb x - (↑n + 1) * HZ
  linarith

end Chain
end
end Lo

end

section -- Base.Phi


/-! The positive expansion: `amb x` is the sum of `phi w` over all ways to write `x = u ++ c :: w ++ d :: v`. -/

namespace Base
open Finset Real
noncomputable section

/-- I(Z₀; Zₙ₊₁ | Y) for the noise symbols on the two sides of `w`. `phi [] = 0.076`. -/
def phi (w : Word) : ℝ := amb1 (w ++ [false]) - amb1 w

theorem amb_snoc (x : Word) (c : Bool) : amb (x ++ [c]) = amb x + amb1 x.reverse := by
  rw [← amb_reverse]; /-> ⊢ amb (List.reverse (x ++ [c])) = amb x + amb1 (List.reverse x) -/ simp [amb_cons, amb_reverse]

theorem amb1_snoc (w : Word) (c : Bool) : amb1 (w ++ [c]) = amb1 w + phi w := by
  have h (c) := amb_cons false (w ++ [c])
  --> h : ∀ (c : Bool), amb (false :: (w ++ [c])) = amb (w ++ [c]) + amb1 (w ++ [c])
  simp only [← List.cons_append, amb_snoc] at h
  --> h : ∀ (c : Bool), amb (false :: w) + amb1 (false :: w).reverse = amb w + amb1 (List.reverse w) + amb1 (w ++ [c])
  rw [phi]; /-> ⊢ amb1 (w ++ [c]) = amb1 w + (amb1 (w ++ [false]) - amb1 w) -/ linarith [h c, h false]

theorem phi_eq_amb (c d : Bool) (w : Word) :
    phi w = amb (c :: (w ++ [d])) - amb (c :: w) - amb (w ++ [d]) + amb w := by
  simp only [amb_cons, amb1_snoc]; /-> ⊢ phi w = amb (w ++ [d]) + (amb1 w + phi w) - (amb w + amb1 w) - amb (w ++ [d]) + amb w -/ ring

@[simp] theorem phi_reverse (w : Word) : phi w.reverse = phi w := by
  rw [phi_eq_amb false false w, ← amb_reverse (_ :: (_ ++ _)), ← amb_reverse (_ :: w),
    ← amb_reverse (w ++ _), ← amb_reverse w, phi_eq_amb false false]
  --> ⊢ amb (false :: (List.reverse w ++ [false])) - amb (false :: List.reverse w) - amb (List.reverse w ++ [false]) + amb (List.reverse w) = amb (false :: (w ++ [false])).reverse - amb (false :: w).reverse - amb (List.reverse (w ++ [false])) + amb (List.reverse w)
  simp; /-> ⊢ … = amb (false :: (List.reverse w ++ [false])) - amb (List.reverse w ++ [false]) - amb (false :: List.reverse w) -/ ring

@[simp] theorem amb1_nil : amb1 [] = 0 := by simp [amb1, tie]

theorem amb1_eq_sum_phi (x : Word) : amb1 x = ∑ k ∈ range x.length, phi (x.take k) := by
  have := sum_range_sub (fun k => amb1 (x.take k)) x.length
  --> this : ∑ i ∈ range (List.length x), (amb1 (List.take (i + 1) x) - amb1 (List.take i x)) = amb1 (List.take (List.length x) x) - amb1 (List.take 0 x)
  simp only [List.take_length, List.take_zero, amb1_nil, sub_zero] at this
  --> this : ∑ i ∈ range (List.length x), (amb1 (List.take (i + 1) x) - amb1 (List.take i x)) = amb1 x
  refine this.symm.trans (sum_congr rfl fun k hk => ?_)
  --> k : ℕ;  hk : k ∈ range (List.length x)
  --> ⊢ amb1 (List.take (k + 1) x) - amb1 (List.take k x) = phi (List.take k x)
  rw [List.take_succ_eq_append_getElem (mem_range.1 hk), amb1_snoc]; /-> ⊢ amb1 (List.take k x) + phi (List.take k x) - amb1 (List.take k x) = phi (List.take k x) -/ ring

/-- `post u f` is `f` moved to the words that end with `u`. -/
def post (u : Word) (f : Word → ℝ) : Word → ℝ := Function.extend (· ++ u) f 0

@[simp] theorem post_append (u : Word) (f : Word → ℝ) (y : Word) : post u f (y ++ u) = f y :=
  (List.append_left_injective u).extend_apply ..

theorem post_eq_zero {u y : Word} (h : ¬u <:+ y) (f : Word → ℝ) : post u f y = 0 :=
  Function.extend_apply' _ _ _ h

theorem post_mul (u : Word) (t : ℝ) (f : Word → ℝ) (y : Word) :
    post u (fun y => t * f y) y = t * post u f y := by
  by_cases h : u <:+ y
  --> h : u <:+ y
  · obtain ⟨y, rfl⟩ := h; /-> y : List Bool  ⊢ post u (fun y => t * f y) (y ++ u) = t * post u f (y ++ u) -/ simp
  --> h : ¬u <:+ y
  · simp [post_eq_zero h]

theorem Meas.post {f : Word → ℝ} (hf : Meas f) (u : Word) : Meas (post u f) := by
  refine ⟨fun y => ?_, (Set.Finite.image (· ++ u) hf.2).subset fun y => ?_⟩ <;> by_cases h : u <:+ y
  --> y : Word;  h : u <:+ y  ⊢ 0 ≤ Base.post u f y
  all_goals first | (obtain ⟨y, rfl⟩ := h; simp [hf.1]) | simp [post_eq_zero h]

theorem ovl_post (u : Word) (f g : Word → ℝ) : ovl (post u f) (post u g) = ovl f g := by
  rw [ovl, ← (List.append_left_injective u).tsum_eq]
  --> ⊢ ∑' (c : List Bool), h2 (post u f (c ++ u)) (post u g (c ++ u)) = ovl f g
  · simp [ovl]
  --> ⊢ (Function.support fun y => h2 (post u f y) (post u g y)) ⊆ Set.range fun s => s ++ u
  · exact Function.support_subset_iff'.2 fun y h => by simp [post_eq_zero h]

theorem post_W (u : Word) (e : Word → Word) (x y : Word) :
    post u (fun y => W (fun a => if e a = y then 1 else 0) x) y =
      W (fun a => if e a ++ u = y then 1 else 0) x := by
  by_cases h : u <:+ y
  --> h : u <:+ y
  · obtain ⟨y, rfl⟩ := h; /-> y : List Bool  ⊢ post u … (y ++ u) = W (fun a => if e a ++ u = y ++ u then 1 else 0) x -/ simp
  --> h : ¬u <:+ y
  · simp [post_eq_zero h, not_exists.1 h]

theorem ker_snoc (x : Word) (c : Bool) (y : Word) : ker (x ++ [c]) y =
    7 / 8 * post [c] (ker x) y + 1 / 16 * post [false, c] (ker x) y + 1 / 16 * post [true, !c] (ker x) y := by
  unfold ker
  --> ⊢ W (fun z => if z = y then 1 else 0) (x ++ [c]) = 7 / 8 * post [c] (fun y => W (fun z => if z = y then 1 else 0) x) y + 1 / 16 * post [false, c] (fun y => W (fun z => if z = y then 1 else 0) x) y + 1 / 16 * post [true, !c] (fun y => W (fun z => if z = y then 1 else 0) x) y
  simp only [post_W _ fun a => a, W_snoc, W_add, W_const_mul]

theorem pre_post (b : Bool) (u : Word) (f : Word → ℝ) (y : Word) :
    pre b (post u f) y = post u (pre b f) y := by
  by_cases h : u <:+ y
  --> h : u <:+ y
  · obtain ⟨_ | ⟨a, y⟩, rfl⟩ := h <;> rw [post_append]
    --> ⊢ pre b (post u f) ([] ++ u) = pre b f []
    · rcases u with _ | ⟨a, u⟩
      --> ⊢ pre b (post [] f) ([] ++ []) = pre b f []
      · rfl
      --> a : Bool;  u : List Bool  ⊢ pre b (post (a :: u) f) ([] ++ a :: u) = pre b f []
      · simp [post_eq_zero (u := a :: u) (y := u) fun h => by simpa using h.length_le]
    --> a : Bool;  y : List Bool  ⊢ pre b (post u f) (a :: y ++ u) = pre b f (a :: y)
    · simp
  --> h : ¬u <:+ y
  · rw [post_eq_zero h]
    --> ⊢ pre b (post u f) y = 0
    rcases y with _ | ⟨a, y⟩
    --> h : ¬u <:+ []  ⊢ pre b (post u f) [] = 0
    · rfl
    --> a : Bool;  y : List Bool;  h : ¬u <:+ a :: y  ⊢ pre b (post u f) (a :: y) = 0
    · simp [post_eq_zero fun k => h (k.trans (List.suffix_cons a y))]

theorem phi_nonneg (w : Word) : 0 ≤ phi w := by
  have a (u) (t : ℝ) (ht : 0 ≤ t) := (((meas_ker w).mul (t := 7 / 8)).post u).mul ht
  --> a : ∀ (u : Word) (t : ℝ), 0 ≤ t → Meas fun y => t * post u (fun y => 7 / 8 * ker w y) y
  have b (u) (t : ℝ) (ht : 0 ≤ t) := ((((meas_ker w).pre false).mul (t := 1 / 16)).post u).mul ht
  --> b : ∀ (u : Word) (t : ℝ), 0 ≤ t → Meas fun y => t * post u (fun y => 1 / 16 * pre false (ker w) y) y
  have s : (0 : ℝ) ≤ 7 / 8 := by norm_num
  have t : (0 : ℝ) ≤ 1 / 16 := by norm_num
  have h1 := le_ovl_add (a [false] _ s) (b [false] _ s) (a [false, false] _ t) (b [false, false] _ t)
  have h2 := le_ovl_add ((a [false] _ s).add (a [false, false] _ t))
    ((b [false] _ s).add (b [false, false] _ t)) (a [true, true] _ t) (b [true, true] _ t)
  simp only [ovl_mul, ovl_post, ← amb1_eq] at h1 h2
  --> h1 : 7 / 8 * amb1 w + 1 / 16 * amb1 w ≤ ovl (fun y => 7 / 8 * post [false] (fun y => 7 / 8 * ker w y) y + 1 / 16 * post [false, false] (fun y => 7 / 8 * ker w y) y) fun y => 7 / 8 * post [false] (fun y => 1 / 16 * pre false (ker w) y) y + 1 / 16 * post [false, false] (fun y => 1 / 16 * pre false (ker w) y) y
  rw [phi, sub_nonneg, amb1_eq (_ ++ _)]
  --> ⊢ amb1 w ≤ ovl (fun y => 7 / 8 * ker (w ++ [false]) y) fun y => 1 / 16 * pre false (ker (w ++ [false])) y
  refine le_trans (by linarith) (h2.trans_eq ?_)
  --> ⊢ (ovl (fun y => 7 / 8 * post [false] (fun y => 7 / 8 * ker w y) y + 1 / 16 * post [false, false] (fun y => 7 / 8 * ker w y) y + 1 / 16 * post [true, true] (fun y => 7 / 8 * ker w y) y) fun y => 7 / 8 * post [false] (fun y => 1 / 16 * pre false (ker w) y) y + 1 / 16 * post [false, false] (fun y => 1 / 16 * pre false (ker w) y) y + 1 / 16 * post [true, true] (fun y => 1 / 16 * pre false (ker w) y) y) = …
  congr <;> ext y <;> simp only [post_mul, ← pre_post]
  --> y : Word
  --> ⊢ 7 / 8 * (7 / 8 * post [false] (ker w) y) + 1 / 16 * (7 / 8 * post [false, false] (ker w) y) + 1 / 16 * (7 / 8 * post [true, true] (ker w) y) = 7 / 8 * ker (w ++ [false]) y
  · rw [ker_snoc, Bool.not_false]; /-> ⊢ … = 7 / 8 * (7 / 8 * post [false] (ker w) y + 1 / 16 * post [false, false] (ker w) y + 1 / 16 * post [true, true] (ker w) y) -/ ring
  --> y : Word
  --> ⊢ 7 / 8 * (1 / 16 * pre false (post [false] (ker w)) y) + 1 / 16 * (1 / 16 * pre false (post [false, false] (ker w)) y) + 1 / 16 * (1 / 16 * pre false (post [true, true] (ker w)) y) = …
  · rcases y with _ | ⟨_ | _, y⟩ <;> simp [ker_snoc]; /-> y : List Bool  ⊢ 7 / 8 * (16⁻¹ * post [false] (ker w) y) + 16⁻¹ * (16⁻¹ * post [false, false] (ker w) y) + 16⁻¹ * (16⁻¹ * post [true, true] (ker w) y) = 16⁻¹ * (7 / 8 * post [false] (ker w) y + 16⁻¹ * post [false, false] (ker w) y + 16⁻¹ * post [true, true] (ker w) y) -/ ring

theorem amb1_le_append (u v : Word) : amb1 u ≤ amb1 (u ++ v) := by
  induction v using List.reverseRecOn with
  --> ⊢ amb1 u ≤ amb1 (u ++ [])
  | nil => simp
  --> v : List Bool;  c : Bool;  ih : amb1 u ≤ amb1 (u ++ v)  ⊢ amb1 u ≤ amb1 (u ++ (v ++ [c]))
  | append_singleton v c ih => rw [← List.append_assoc, amb1_snoc]; /-> ⊢ amb1 u ≤ amb1 (u ++ v) + phi (u ++ v) -/ linarith [phi_nonneg (u ++ v)]

theorem phi_le (w : Word) : phi w ≤ h2 (7 / 8) (1 / 16) := by
  rw [phi]; /-> ⊢ amb1 (w ++ [false]) - amb1 w ≤ h2 (7 / 8) (1 / 16) -/ linarith [amb1_le (w ++ [false]), amb1_nonneg w]

theorem le_amb_append (u v : Word) : amb u + amb v ≤ amb (u ++ v) := by
  induction u with
  --> ⊢ amb [] + amb v ≤ amb ([] ++ v)
  | nil => simp
  --> c : Bool;  u : List Bool;  ih : amb u + amb v ≤ amb (u ++ v)
  --> ⊢ amb (c :: u) + amb v ≤ amb (c :: u ++ v)
  | cons c u ih => simp only [List.cons_append, amb_cons]; /-> ⊢ amb u + amb1 u + amb v ≤ amb (u ++ v) + amb1 (u ++ v) -/ linarith [amb1_le_append u v]

end
end Base

end

section -- Lo.Sites


/-! The filter for a known input, in bits. `x` is the input to come and `L j` the bit `j + 1` places before it. At site `2 j` the
last `j` of those bits are still to be output; site `2 j + 1` is the same after an insertion. `F` counts the paths to each site. -/

namespace Lo
open Base Real
open Finset hiding diffs
noncomputable section

def paths (x y : Word) : ℝ := count (diffs x) (diffs y)

def late (x : Word) : Word → ℝ
  | [] => 0
  | _ :: y => paths x y

theorem paths_eq (x y) : paths x y = Problem.channel x y * 14 ^ y.length / (49 / 4) ^ x.length := by
  simp [paths, count, channel_eq_ker]

@[simp] theorem paths_nil (a x) : paths (a :: x) [] = 0 := by simp [paths_eq, Problem.channel]

theorem paths_cons (a x b y) : paths (a :: x) (b :: y) = (a == b).toNat * (paths x y + late x y) := by
  by_cases h : a = b <;> cases y <;> simp [paths_eq, Problem.channel, late, pow_succ, h] <;> ring

def rest (L : ℕ → Bool) (x : Word) : ℕ → Word
  | 0 => x
  | j + 1 => L j :: rest L x j

def site (L : ℕ → Bool) (x y : Word) (p : ℕ) : ℝ := (if p % 2 = 0 then paths else late) (rest L x (p / 2)) y

def weight (x y : Word) : ℝ := 7 / 8 * (49 / 4) ^ x.length / 14 ^ y.length

def pw (p : ℕ) : ℝ := (if p % 2 = 0 then 7 else 1 : ℕ) / 8 * (4 / 49) ^ (p / 2)

theorem pw_nonneg (p) : 0 ≤ pw p := by unfold pw; /-> ⊢ 0 ≤ ↑(if p % 2 = 0 then 7 else 1) / 8 * (4 / 49) ^ (p / 2) -/ positivity

theorem weight_nonneg (x y) : 0 ≤ weight x y := by unfold weight; /-> ⊢ 0 ≤ 7 / 8 * (49 / 4) ^ List.length x / 14 ^ List.length y -/ positivity

theorem site_nonneg (L x y) : 0 ≤ site L x y := fun p => by
  --> ⊢ 0 p ≤ site L x y p
  unfold site; /-> ⊢ 0 p ≤ (if p % 2 = 0 then paths else late) (rest L x (p / 2)) y -/ split <;> cases y <;> simp [late, paths, count_nonneg]

variable {F G : ℕ → ℝ} {L M : ℕ → Bool} {x : Word}

theorem hasSum_cons {f : Word → ℝ} {s : Bool → ℝ} (h0 : f [] = 0) (h : ∀ b, HasSum (fun y => f (b :: y)) (s b)) :
    HasSum f (s false + s true) := by
  convert (hasSum_pre false (h false)).add (hasSum_pre true (h true)) with y
  --> y : Word  ⊢ f y = pre false (fun y => f (false :: y)) y + pre true (fun y => f (true :: y)) y
  rcases y with _ | ⟨_ | _, y⟩ <;> simp [h0]

theorem hasSum_of {f g : Word → ℝ} {a b} (h : HasSum f a) (e : ∀ y, g y = f y) (k : b = a) : HasSum g b := k ▸ h.congr_fun e

theorem weight_cons (x b y) (t : ℝ) : weight x (b :: y) * t = weight x y * t / 14 := by simp [weight, pow_succ]; /-> ⊢ 7 / 8 * (49 / 4) ^ List.length x / (14 ^ y.length * 14) * t = 7 / 8 * (49 / 4) ^ List.length x / 14 ^ y.length * t / 14 -/ ring

theorem hasSum_site (L x p) (t : ℝ) : HasSum (fun y => weight x y * negMulLog (t * site L x y p))
    (pw p * (negMulLog t - t * amb (diffs (rest L x (p / 2))))) := by
  have l (j) : (rest L x j).length = x.length + j := by induction j <;> simp [rest, add_assoc, *]
  unfold site pw
  --> ⊢ HasSum (fun y => weight x y * (t * (if p % 2 = 0 then paths else late) (rest L x (p / 2)) y).negMulLog) (↑(if p % 2 = 0 then 7 else 1) / 8 * (4 / 49) ^ (p / 2) * …)
  specialize l (p / 2)
  --> l : List.length (rest L x (p / 2)) = List.length x + p / 2
  generalize rest L x (p / 2) = z at *
  --> z : Word;  l : List.length z = List.length x + p / 2
  --> ⊢ HasSum (fun y => weight x y * (t * (if p % 2 = 0 then paths else late) z y).negMulLog) (… * (t.negMulLog - t * amb (diffs z)))
  have s : diffs.Surjective := fun y => by
    --> y : Word  ⊢ ∃ a, diffs a = y
    induction y with
    --> ⊢ ∃ a, diffs a = []
    | nil => exact ⟨[], rfl⟩
    --> a : Bool;  y : List Bool;  ih : ∃ a, diffs a = y  ⊢ ∃ a_1, diffs a_1 = a :: y
    | cons a y ih => obtain ⟨x, rfl⟩ := ih; /-> l : List.length z = List.length x✝ + p / 2  ⊢ ∃ a_1, diffs a_1 = a :: diffs x -/ exact ⟨(a ^^ x.headD false) :: x, by simp [diffs]⟩
  have h := ((meas_ker (diffs z)).summable (g := fun y => ker (diffs z) y * (negMulLog t - t * log (count (diffs z) y)))).hasSum
  --> h : HasSum (fun y => ker (diffs z) y * (t.negMulLog - t * log (count (diffs z) y))) (∑' (b : Word), ker (diffs z) b * (t.negMulLog - t * log (count (diffs z) b)))
  rw [← W_eq_tsum, W_sub, W_const, W_const_mul, ← amb, ← (Equiv.ofBijective _ ⟨diffs_injective, s⟩).hasSum_iff] at h
  --> h : HasSum (… ∘ ⇑(Equiv.ofBijective diffs ⋯)) (t.negMulLog - t * amb (diffs z))
  have k : HasSum (fun y => weight x y * negMulLog (t * paths z y)) _ := (h.mul_left (7 / 8 * (4 / 49) ^ (p / 2))).congr_fun fun y => by
    --> y : Word
    --> ⊢ weight x y * (t * paths z y).negMulLog = 7 / 8 * (4 / 49) ^ (p / 2) * ((fun y => ker (diffs z) y * (t.negMulLog - t * log (count (diffs z) y))) ∘ ⇑(Equiv.ofBijective diffs ⋯)) y
    rw [negMulLog_mul, negMulLog.eq_1 (paths ..)]
    --> ⊢ weight x y * (paths z y * t.negMulLog + t * (-paths z y * log (paths z y))) = …
    simp [ker_eq_count, weight, paths, l, pow_add, div_pow, Equiv.ofBijective]; field_simp; /-> ⊢ count (diffs z) (diffs y) * (t.negMulLog + -(t * log (count (diffs z) (diffs y)))) = count (diffs z) (diffs y) * (t.negMulLog - t * log (count (diffs z) (diffs y))) -/ ring
  --> k : HasSum (fun y => weight x y * (t * paths z y).negMulLog) (7 / 8 * (4 / 49) ^ (p / 2) * (t.negMulLog - t * amb (diffs z)))
  split
  --> h✝ : p % 2 = 0
  --> ⊢ HasSum (fun y => weight x y * (t * paths z y).negMulLog) (↑7 / 8 * (4 / 49) ^ (p / 2) * (t.negMulLog - t * amb (diffs z)))
  · simpa [mul_assoc] using k
  --> h✝ : ¬p % 2 = 0
  --> ⊢ HasSum (fun y => weight x y * (t * late z y).negMulLog) (↑1 / 8 * (4 / 49) ^ (p / 2) * (t.negMulLog - t * amb (diffs z)))
  convert hasSum_cons (f := fun y => weight x y * negMulLog (t * late z y)) (by simp [late])
    fun b => (k.div_const 14).congr_fun fun y => weight_cons .. using 1
  --> ⊢ ↑1 / 8 * (4 / 49) ^ (p / 2) * (t.negMulLog - t * amb (diffs z)) = 7 / 8 * (4 / 49) ^ (p / 2) * (t.negMulLog - t * amb (diffs z)) / 14 + 7 / 8 * (4 / 49) ^ (p / 2) * (t.negMulLog - t * amb (diffs z)) / 14
  simp; /-> ⊢ 8⁻¹ * (4 / 49) ^ (p / 2) * (t.negMulLog - t * amb (diffs z)) = … -/ ring

/-- The entropy of the site. -/
def mix (z : ℕ → ℝ) : ℝ := ∑ p ∈ range 26, negMulLog (z p) - negMulLog (∑ p ∈ range 26, z p)

def size (F : ℕ → ℝ) : ℝ := ∑ p ∈ range 26, pw p * F p

def lag (F : ℕ → ℝ) (L : ℕ → Bool) (x : Word) : ℝ :=
  ∑ p ∈ range 26, pw p * F p * (amb (diffs (rest L x (p / 2))) - amb (diffs x))

/-- The entropy of the site and the rest of the path, given the output, beyond that of a path through `x`. -/
def excess (F : ℕ → ℝ) (L : ℕ → Bool) (x : Word) : ℝ := ∑' y, weight x y * mix (F * site L x y) + lag F L x

theorem hasSum_mix (F L x) : HasSum (fun y => weight x y * mix (F * site L x y)) (excess F L x - lag F L x) := by
  rw [excess, add_sub_cancel_right]
  --> ⊢ HasSum (fun y => weight x y * mix (F * site L x y)) (∑' (y : Word), weight x y * mix (F * site L x y))
  have a (z) : Meas (paths z) := ⟨fun _ => count_nonneg ..,
    (diffs_injective.tendsto_cofinite.eventually (meas_ker (diffs z)).2).mono (by simp +contextual [paths, count])⟩
  have b (p) (_ : p ∈ range 26) : ∀ᶠ y in .cofinite, site L x y p = 0 := by
    unfold site; split
    --> h✝ : p % 2 = 0  ⊢ ∀ᶠ (y : Word) in Filter.cofinite, paths (rest L x (p / 2)) y = 0
    · exact (a _).2
    --> h✝ : ¬p % 2 = 0  ⊢ ∀ᶠ (y : Word) in Filter.cofinite, late (rest L x (p / 2)) y = 0
    refine (((a (rest L x (p / 2))).pre false).add ((a (rest L x (p / 2))).pre true)).2.mono fun y => ?_
    --> y : Word
    --> ⊢ pre false (paths (rest L x (p / 2))) y + pre true (paths (rest L x (p / 2))) y = 0 → late (rest L x (p / 2)) y = 0
    rcases y with _ | ⟨_ | _, y⟩ <;> simp [late]
  exact (summable_of_hasFiniteSupport (((Finset.eventually_all _).2 b).mono fun y h => by simp +contextual [mix, h])).hasSum

theorem amb1_le_quarter (x) : amb1 x ≤ 1 / 4 := by
  grw [amb1_le, h2_le (p' := 15) (q' := 1)] <;> norm_num
  --> ⊢ 15 / 16 * log 16 ≤ 1 / 4 + 7 / 8 * log 15
  have := log_le_sub_one_of_pos (x := 16 / 15) (by norm_num)
  --> this : log (16 / 15) ≤ 16 / 15 - 1
  rw [log_div (by norm_num) (by norm_num)] at this
  --> this : log 16 - log 15 ≤ 16 / 15 - 1
  rw [show (16 : ℝ) = 2 ^ 4 by norm_num, log_pow] at this ⊢
  --> this : ↑4 * log 2 - log 15 ≤ 2 ^ 4 / 15 - 1  ⊢ 15 / 2 ^ 4 * (↑4 * log 2) ≤ 1 / 4 + 7 / 8 * log 15
  push_cast at this ⊢; /-> this : 4 * log 2 - log 15 ≤ 2 ^ 4 / 15 - 1  ⊢ 15 / 2 ^ 4 * (4 * log 2) ≤ 1 / 4 + 7 / 8 * log 15 -/ linarith [log_two_lt_d9]

theorem mix_mem (h : 0 ≤ F) : 0 ≤ mix F ∧ mix F ≤ 5 * ∑ p ∈ range 26, F p := by
  have l (p hp) := single_le_sum (s := range 26) (a := p) (fun p _ => h p) hp
  --> l : ∀ p ∈ range 26, F p ≤ ∑ x ∈ range 26, F x
  rcases (sum_nonneg' (s := range 26) (f := F) h).eq_or_lt with e | e
  --> e : 0 = ∑ i ∈ range 26, F i
  · simp +contextual [mix, fun p hp => le_antisymm ((l p hp).trans e.ge) (h p)]
  --> e : 0 < ∑ i ∈ range 26, F i
  constructor
  --> ⊢ 0 ≤ mix F
  · rw [mix, sub_nonneg, negMulLog, neg_mul_comm, sum_mul]
    --> ⊢ ∑ i ∈ range 26, F i * -log (∑ p ∈ range 26, F p) ≤ ∑ p ∈ range 26, (F p).negMulLog
    refine sum_le_sum fun p hp => ?_
    --> p : ℕ;  hp : p ∈ range 26  ⊢ F p * -log (∑ p ∈ range 26, F p) ≤ (F p).negMulLog
    rcases (h p).eq_or_lt with z | z
    --> z : 0 p = F p
    · simp [← z]
    --> z : 0 p < F p
    · rw [negMulLog, neg_mul_comm]; /-> ⊢ F p * -log (∑ p ∈ range 26, F p) ≤ F p * -log (F p) -/ exact mul_le_mul_of_nonneg_left (neg_le_neg (log_le_log z (l p hp))) z.le
  --> ⊢ mix F ≤ 5 * ∑ p ∈ range 26, F p
  grw [mix, sum_le_sum fun p _ => negMulLog_le (h p) (div_pos e (pow_pos two_pos 5))]
  --> ⊢ ∑ i ∈ range 26, ((∑ i ∈ range 26, F i) / 2 ^ 5 - F i - F i * log ((∑ i ∈ range 26, F i) / 2 ^ 5)) - (∑ p ∈ range 26, F p).negMulLog ≤ 5 * ∑ p ∈ range 26, F p
  simp only [sum_sub_distrib, ← sum_mul]
  --> ⊢ ∑ x ∈ range 26, (∑ i ∈ range 26, F i) / 2 ^ 5 - ∑ i ∈ range 26, F i - (∑ i ∈ range 26, F i) * log ((∑ i ∈ range 26, F i) / 2 ^ 5) - (∑ i ∈ range 26, F i).negMulLog ≤ 5 * ∑ i ∈ range 26, F i
  rw [log_div e.ne' (by simp), log_pow, negMulLog]
  --> ⊢ … - (∑ i ∈ range 26, F i) * (log (∑ i ∈ range 26, F i) - ↑5 * log 2) - (-∑ i ∈ range 26, F i) * log (∑ i ∈ range 26, F i) ≤ 5 * ∑ i ∈ range 26, F i
  norm_num; /-> ⊢ 26 * ((∑ i ∈ range 26, F i) / 32) - ∑ i ∈ range 26, F i - (∑ i ∈ range 26, F i) * (log (∑ i ∈ range 26, F i) - 5 * log 2) + (∑ i ∈ range 26, F i) * log (∑ i ∈ range 26, F i) ≤ 5 * ∑ i ∈ range 26, F i -/ nlinarith [log_two_lt_d9]

theorem hasSum_size (F L x) : HasSum (fun y => weight x y * ∑ p ∈ range 26, F p * site L x y p) (size F) := by
  simp only [mul_sum]
  --> ⊢ HasSum (fun y => ∑ i ∈ range 26, weight x y * (F i * site L x y i)) (size F)
  refine hasSum_sum fun p _ => ?_
  --> p : ℕ;  x✝ : p ∈ range 26  ⊢ HasSum (fun y => weight x y * (F p * site L x y p)) (pw p * F p)
  refine hasSum_of ((((hasSum_site L x p 1).mul_left 2).sub (hasSum_site L x p 2)).mul_left (F p / (2 * log 2))) (fun y => ?_) ?_
  --> y : Word
  --> ⊢ weight x y * (F p * site L x y p) = F p / (2 * log 2) * (2 * (weight x y * (1 * site L x y p).negMulLog) - weight x y * (2 * site L x y p).negMulLog)
  · rw [negMulLog_mul 2]; simp [negMulLog]; field_simp; /-> ⊢ weight x y * F p * site L x y p * log 2 = weight x y * F p * site L x y p * (-log (site L x y p) - (-log 2 + -log (site L x y p))) -/ ring
  --> ⊢ pw p * F p = F p / (2 * log 2) * (2 * (pw p * (negMulLog 1 - 1 * amb (diffs (rest L x (p / 2))))) - pw p * (negMulLog 2 - 2 * amb (diffs (rest L x (p / 2)))))
  · simp [negMulLog]; field_simp; /-> ⊢ pw p * F p * log 2 = pw p * F p * (-amb (diffs (rest L x (p / 2))) - (-log 2 - amb (diffs (rest L x (p / 2))))) -/ ring

theorem excess_mem (h : 0 ≤ F) (L x) : 0 ≤ excess F L x ∧ excess F L x ≤ 8 * size F := by
  have m (y) := mix_mem (mul_nonneg h (site_nonneg L x y))
  --> m : ∀ (y : Word), 0 ≤ mix (F * site L x y) ∧ mix (F * site L x y) ≤ 5 * ∑ p ∈ range 26, (F * site L x y) p
  have a := (hasSum_mix F L x).nonneg fun y => mul_nonneg (weight_nonneg ..) (m y).1
  --> a : 0 ≤ excess F L x - lag F L x
  have b := hasSum_le (fun y => (mul_le_mul_of_nonneg_left (m y).2 (weight_nonneg x y)).trans_eq (mul_left_comm ..))
    (hasSum_mix F L x) ((hasSum_size F L x).mul_left 5)
  --> b : excess F L x - lag F L x ≤ 5 * size F
  have r (j) : 0 ≤ amb (diffs (rest L x j)) - amb (diffs x) ∧ amb (diffs (rest L x j)) - amb (diffs x) ≤ j / 4 := by
    induction j with
    --> ⊢ 0 ≤ amb (diffs (rest L x 0)) - amb (diffs x) ∧ amb (diffs (rest L x 0)) - amb (diffs x) ≤ ↑0 / 4
    | zero => simp [rest]
    | succ j ih =>
      --> ih : 0 ≤ amb (diffs (rest L x j)) - amb (diffs x) ∧ amb (diffs (rest L x j)) - amb (diffs x) ≤ ↑j / 4
      --> ⊢ 0 ≤ amb (diffs (rest L x (j + 1))) - amb (diffs x) ∧ amb (diffs (rest L x (j + 1))) - amb (diffs x) ≤ ↑(j + 1) / 4
      rw [rest, diffs, amb_cons, Nat.cast_succ]
      --> ⊢ 0 ≤ amb (diffs (rest L x j)) + amb1 (diffs (rest L x j)) - amb (diffs x) ∧ amb (diffs (rest L x j)) + amb1 (diffs (rest L x j)) - amb (diffs x) ≤ (↑j + 1) / 4
      constructor <;> linarith [amb1_nonneg (diffs (rest L x j)), amb1_le_quarter (diffs (rest L x j))]
  have w (p) := mul_nonneg (pw_nonneg p) (h p)
  --> w : ∀ (p : ℕ), 0 ≤ pw p * F p
  have c : 0 ≤ lag F L x := sum_nonneg fun p _ => mul_nonneg (w p) (r _).1
  have d : lag F L x ≤ size F * ((12 : ℕ) / 4) := by
    rw [size, sum_mul]
    --> ⊢ lag F L x ≤ ∑ i ∈ range 26, pw i * F i * (↑12 / 4)
    exact sum_le_sum fun p hp => mul_le_mul_of_nonneg_left ((r _).2.trans (by gcongr; grind)) (w p)
  constructor <;> push_cast at d <;> linarith

theorem excess_smul (t : ℝ) (F L x) : excess (t • F) L x = t * excess F L x := by
  have (z : ℕ → ℝ) : mix (t • z) = t * mix z := by
    simp [mix, ← mul_sum, negMulLog_mul, sum_add_distrib, ← sum_mul, mul_sub]
  simp [excess, lag, this, mul_left_comm _ t, mul_assoc, tsum_mul_left, mul_add, mul_sum]

theorem excess_congr (h : ∀ p, F p = 0 ∨ ∀ j < p / 2, L j = M j) : excess F L x = excess F M x := by
  have r (n) : (∀ j < n, L j = M j) → rest L x n = rest M x n := by induction n <;> grind [rest]
  unfold excess lag site
  --> ⊢ ∑' (y : Word), weight x y * mix (F * fun p => (if p % 2 = 0 then paths else late) (rest L x (p / 2)) y) + ∑ p ∈ range 26, pw p * F p * (amb (diffs (rest L x (p / 2))) - amb (diffs x)) = ∑' (y : Word), weight x y * mix (F * fun p => (if p % 2 = 0 then paths else late) (rest M x (p / 2)) y) + ∑ p ∈ range 26, pw p * F p * (amb (diffs (rest M x (p / 2))) - amb (diffs x))
  refine congrArg₂ _ (tsum_congr fun y => congrArg (_ * mix ·) (funext fun p => ?_)) (sum_congr rfl fun p _ => ?_)
  --> y : Word;  p : ℕ
  --> ⊢ (F * fun p => (if p % 2 = 0 then paths else late) (rest L x (p / 2)) y) p = (F * fun p => (if p % 2 = 0 then paths else late) (rest M x (p / 2)) y) p
  all_goals rcases h p with h | h <;> first | rw [Pi.mul_apply, r _ h, Pi.mul_apply] | rw [r _ h] | simp [h]

def trunc (n : ℕ) (F : ℕ → ℝ) (p : ℕ) : ℝ := if p < n then F p else 0

/-- What the site tells about "`F` or `G`?" is less if some sites are left out. -/
theorem excess_trunc (hF : 0 ≤ F) (hG : 0 ≤ G) (n L x) :
    excess (trunc n F + trunc n G) L x - excess (trunc n F) L x - excess (trunc n G) L x ≤
      excess (F + G) L x - excess F L x - excess G L x := by
  let J (a b : ℕ → ℝ) := h2 (∑ p ∈ range 26, a p) (∑ p ∈ range 26, b p) - ∑ p ∈ range 26, h2 (a p) (b p)
  have s (F G) : HasSum (fun y => weight x y * J (F * site L x y) (G * site L x y))
      (excess (F + G) L x - excess F L x - excess G L x) := by
    refine hasSum_of (((hasSum_mix (F + G) L x).sub (hasSum_mix F L x)).sub (hasSum_mix G L x)) (fun y => ?_) ?_
    --> y : Word
    --> ⊢ … = weight x y * mix ((F + G) * site L x y) - weight x y * mix (F * site L x y) - weight x y * mix (G * site L x y)
    · simp [J, h2, mix, add_mul, sum_add_distrib]; ring
    --> ⊢ excess (F + G) L x - excess F L x - excess G L x = excess (F + G) L x - lag (F + G) L x - (excess F L x - lag F L x) - (excess G L x - lag G L x)
    · simp [lag, mul_add, add_mul, sum_add_distrib]; /-> ⊢ … = excess (F + G) L x - (∑ x_1 ∈ range 26, pw x_1 * F x_1 * (amb (diffs (rest L x (x_1 / 2))) - amb (diffs x)) + ∑ x_1 ∈ range 26, pw x_1 * G x_1 * (amb (diffs (rest L x (x_1 / 2))) - amb (diffs x))) - (excess F L x - ∑ x_1 ∈ range 26, pw x_1 * F x_1 * (amb (diffs (rest L x (x_1 / 2))) - amb (diffs x))) - (excess G L x - ∑ x_1 ∈ range 26, pw x_1 * G x_1 * (amb (diffs (rest L x (x_1 / 2))) - amb (diffs x))) -/ ring
  refine hasSum_le (fun y => mul_le_mul_of_nonneg_left ?_ (weight_nonneg x y)) (s ..) (s ..)
  --> y : Word  ⊢ J (trunc n F * site L x y) (trunc n G * site L x y) ≤ J (F * site L x y) (G * site L x y)
  have e (F z) : trunc n F * z = trunc n (F * z) := by ext; /-> ⊢ (trunc n F * z) x✝ = trunc n (F * z) x✝ -/ simp [trunc]
  have a : ∀ p, 0 ≤ (F * site L x y) p := mul_nonneg hF (site_nonneg L x y)
  have b : ∀ p, 0 ≤ (G * site L x y) p := mul_nonneg hG (site_nonneg L x y)
  rw [e, e]
  --> ⊢ J (trunc n (F * site L x y)) (trunc n (G * site L x y)) ≤ J (F * site L x y) (G * site L x y)
  generalize F * _ = u, G * _ = v at *
  --> u v : ℕ → ℝ;  a : ∀ (p : ℕ), 0 ≤ u p;  b : ∀ (p : ℕ), 0 ≤ v p  ⊢ J (trunc n u) (trunc n v) ≤ J u v
  have k := le_h2_sum (s := {p ∈ range 26 | ¬p < n}) (fun p _ => a p) fun p _ => b p
  --> k : ∑ i ∈ range 26 with ¬i < n, h2 (u i) (v i) ≤ h2 (∑ i ∈ range 26 with ¬i < n, u i) (∑ i ∈ range 26 with ¬i < n, v i)
  have l := le_h2_add (sum_nonneg' (s := {p ∈ range 26 | p < n}) a) (sum_nonneg' (s := {p ∈ range 26 | p < n}) b)
    (sum_nonneg' (s := {p ∈ range 26 | ¬p < n}) a) (sum_nonneg' (s := {p ∈ range 26 | ¬p < n}) b)
  --> l : h2 (∑ i ∈ range 26 with i < n, u i) (∑ i ∈ range 26 with i < n, v i) + h2 (∑ i ∈ range 26 with ¬i < n, u i) (∑ i ∈ range 26 with ¬i < n, v i) ≤ h2 (∑ i ∈ range 26 with i < n, u i + ∑ i ∈ range 26 with ¬i < n, u i) (∑ i ∈ range 26 with i < n, v i + ∑ i ∈ range 26 with ¬i < n, v i)
  simp only [sum_filter_add_sum_filter_not] at l
  --> l : … ≤ h2 (∑ i ∈ range 26, u i) (∑ i ∈ range 26, v i)
  simp only [J, trunc, apply_ite₂ h2, h2_zero_left, ← sum_filter]
  --> ⊢ h2 (∑ a ∈ range 26 with a < n, u a) (∑ a ∈ range 26 with a < n, v a) - ∑ a ∈ range 26 with a < n, h2 (u a) (v a) ≤ h2 (∑ a ∈ range 26, u a) (∑ a ∈ range 26, v a) - ∑ a ∈ range 26, h2 (u a) (v a)
  linarith [sum_filter_add_sum_filter_not (range 26) (· < n) fun p => h2 (u p) (v p)]

theorem hasSum_excess (F L x) : HasSum (fun y => weight x y * negMulLog (∑ p ∈ range 26, F p * site L x y p))
    (size (negMulLog ∘ F) - size F * amb (diffs x) - excess F L x) := by
  refine hasSum_of ((hasSum_sum (s := range 26) fun p _ => hasSum_site L x p (F p)).sub (hasSum_mix F L x)) (fun y => ?_) ?_
  --> y : Word
  --> ⊢ … = ∑ i ∈ range 26, weight x y * (F i * site L x y i).negMulLog - weight x y * mix (F * site L x y)
  · simp [mix, mul_sub, mul_sum]
  --> ⊢ … - excess F L x = ∑ i ∈ range 26, pw i * ((F i).negMulLog - F i * amb (diffs (rest L x (i / 2)))) - (excess F L x - lag F L x)
  · simp only [size, lag, mul_sub, sum_sub_distrib, sum_mul, mul_assoc, Function.comp]; /-> ⊢ ∑ x ∈ range 26, pw x * (F x).negMulLog - ∑ x_1 ∈ range 26, pw x_1 * (F x_1 * amb (diffs x)) - excess F L x = ∑ x ∈ range 26, pw x * (F x).negMulLog - ∑ x_1 ∈ range 26, pw x_1 * (F x_1 * amb (diffs (rest L x (x_1 / 2)))) - (excess F L x - (∑ x_1 ∈ range 26, pw x_1 * (F x_1 * amb (diffs (rest L x (x_1 / 2)))) - ∑ x_1 ∈ range 26, pw x_1 * (F x_1 * amb (diffs x)))) -/ ring

/-- Reading one output bit. `s j` is 1 if it equals `L j`, and otherwise 0. -/
def read (s : ℕ → ℕ) (F : ℕ → ℝ) (p : ℕ) : ℝ := s (p / 2) * F (2 * (p / 2) + 2) + if p % 2 = 0 then F (p + 1) else 0

def reward (F : ℕ → ℝ) : ℝ := ∑ j ∈ range 12, pw (2 * j) * h2 (F (2 * j + 1)) (F (2 * j + 2))

theorem sum_sites (f : ℕ → ℝ) (n) : ∑ p ∈ range (2 * n), f p = ∑ j ∈ range n, (f (2 * j) + f (2 * j + 1)) := by
  induction n <;> simp [mul_add, sum_range_succ, add_assoc, *]

theorem sum_sites' {f : ℕ → ℝ} (a : f 0 = 0) (b : f 26 = 0) :
    ∑ p ∈ range 26, f p = ∑ j ∈ range 13, (f (2 * j + 1) + f (2 * j + 2)) := by
  simp [sum_range_succ, a, b, add_assoc]

theorem excess_read (h0 : F 0 = 0) (h1 : F 26 = 0) (L x) :
    14 * excess F L x = reward F + ∑ b, excess (read (fun j => (L j == b).toNat) F) L x := by
  have o (j : ℕ) : (2 * j + 1) / 2 = j := by omega
  have h := (hasSum_excess F L x).unique <| hasSum_cons
    (by rw [sum_sites'] <;> simp [h0, h1, site, late, rest]) fun b =>
    ((hasSum_excess (read (fun j => (L j == b).toNat) F) L x).div_const 14).congr_fun fun y => by
      --> b : Bool;  y : Word
      --> ⊢ weight x (b :: y) * (∑ p ∈ range 26, F p * site L x (b :: y) p).negMulLog = weight x y * (∑ p ∈ range 26, read (fun j => (L j == b).toNat) F p * site L x y p).negMulLog / 14
      rw [weight_cons, sum_sites' (by simp [h0]) (by simp [h1]), sum_sites _ 13]
      --> ⊢ weight x y * (∑ j ∈ range 13, (F (2 * j + 1) * site L x (b :: y) (2 * j + 1) + F (2 * j + 2) * site L x (b :: y) (2 * j + 2))).negMulLog / 14 = weight x y * (∑ j ∈ range 13, (read (fun j => (L j == b).toNat) F (2 * j) * site L x y (2 * j) + read (fun j => (L j == b).toNat) F (2 * j + 1) * site L x y (2 * j + 1))).negMulLog / 14
      refine congrArg (_ * negMulLog · / 14) (sum_congr rfl fun j _ => ?_)
      --> j : ℕ;  x✝ : j ∈ range 13
      --> ⊢ F (2 * j + 1) * site L x (b :: y) (2 * j + 1) + F (2 * j + 2) * site L x (b :: y) (2 * j + 2) = read (fun j => (L j == b).toNat) F (2 * j) * site L x y (2 * j) + read (fun j => (L j == b).toNat) F (2 * j + 1) * site L x y (2 * j + 1)
      simp [site, read, o, rest, paths_cons, late.eq_2]; /-> ⊢ F (2 * j + 1) * paths (rest L x j) y + F (2 * j + 2) * (↑(L j == b).toNat * (paths (rest L x j) y + late (rest L x j) y)) = (↑(L j == b).toNat * F (2 * j + 2) + F (2 * j + 1)) * paths (rest L x j) y + ↑(L j == b).toNat * F (2 * j + 2) * late (rest L x j) y -/ ring
  have k (f : ℝ → ℝ) (z : f 0 = 0) : 14 * size (f ∘ F) = ∑ b, size (f ∘ read (fun j => (L j == b).toNat) F) +
      ∑ j ∈ range 13, pw (2 * j) * (f (F (2 * j + 1)) + f (F (2 * j + 2)) - f (F (2 * j + 1) + F (2 * j + 2))) := by
    rw [size, sum_sites' (by simp [h0, z]) (by simp [h1, z])]
    --> ⊢ 14 * ∑ j ∈ range 13, (pw (2 * j + 1) * (f ∘ F) (2 * j + 1) + pw (2 * j + 2) * (f ∘ F) (2 * j + 2)) = …
    simp only [size, Fintype.sum_bool, sum_sites _ 13, ← sum_add_distrib, mul_sum]
    congr! 1 with j
    --> j : ℕ;  a✝ : j ∈ range 13
    --> ⊢ 14 * … = pw (2 * j) * (f ∘ read (fun j => (L j == true).toNat) F) (2 * j) + pw (2 * j + 1) * (f ∘ read (fun j => (L j == true).toNat) F) (2 * j + 1) + (pw (2 * j) * (f ∘ read (fun j => (L j == false).toNat) F) (2 * j) + pw (2 * j + 1) * (f ∘ read (fun j => (L j == false).toNat) F) (2 * j + 1)) + …
    cases e : L j <;> simp [read, o, e, z, pw, pow_succ] <;> ring_nf
  have a := k id rfl
  --> a : 14 * size (id ∘ F) = ∑ b, size (id ∘ read (fun j => (L j == b).toNat) F) + ∑ j ∈ range 13, pw (2 * j) * (id (F (2 * j + 1)) + id (F (2 * j + 2)) - id (F (2 * j + 1) + F (2 * j + 2)))
  have b := k negMulLog (by simp)
  --> b : 14 * size (negMulLog ∘ F) = ∑ b, size (negMulLog ∘ read (fun j => (L j == b).toNat) F) + ∑ j ∈ range 13, pw (2 * j) * ((F (2 * j + 1)).negMulLog + (F (2 * j + 2)).negMulLog - (F (2 * j + 1) + F (2 * j + 2)).negMulLog)
  simp only [← h2.eq_1, sum_range_succ _ 12, ← reward.eq_1] at b
  --> b : 14 * size (negMulLog ∘ F) = … + (reward F + pw (2 * 12) * h2 (F (2 * 12 + 1)) (F (2 * 12 + 2)))
  simp [h1] at a b h ⊢
  --> a : 14 * size F = size (read (fun j => (L j).toNat) F) + size (read (fun j => (!L j).toNat) F)
  --> b : 14 * size (negMulLog ∘ F) = size (negMulLog ∘ read (fun j => (L j).toNat) F) + size (negMulLog ∘ read (fun j => (!L j).toNat) F) + reward F
  --> h : size (negMulLog ∘ F) - size F * amb (diffs x) - excess F L x = (size (negMulLog ∘ read (fun j => (!L j).toNat) F) - size (read (fun j => (!L j).toNat) F) * amb (diffs x) - excess (read (fun j => (!L j).toNat) F) L x) / 14 + (size (negMulLog ∘ read (fun j => (L j).toNat) F) - size (read (fun j => (L j).toNat) F) * amb (diffs x) - excess (read (fun j => (L j).toNat) F) L x) / 14
  --> ⊢ 14 * excess F L x = reward F + (excess (read (fun j => (L j).toNat) F) L x + excess (read (fun j => (!L j).toNat) F) L x)
  linear_combination b - amb (diffs x) * a - 14 * h

def shift (F : ℕ → ℝ) (p : ℕ) : ℝ := if p < 2 then 0 else F (p - 2)

theorem excess_shift (a : F 24 = 0) (b : F 25 = 0) (L : ℕ → Bool) (x) :
    excess F (fun j => L (j + 1)) (L 0 :: x) + size F * amb1 (diffs x) = 49 / 4 * excess (shift F) L x := by
  have r (j) : rest (fun j => L (j + 1)) (L 0 :: x) j = rest L x (j + 1) := by induction j <;> simp_all [rest]
  have s (f : ℝ → ℝ) (z : f 0 = 0) : size (f ∘ shift F) = 4 / 49 * size (f ∘ F) := by
    simp [size, sum_range_succ, shift, a, b, z, pw]; ring
  have h := (hasSum_excess F (fun j => L (j + 1)) (L 0 :: x)).unique <|
    ((hasSum_excess (shift F) L x).mul_left (49 / 4)).congr_fun fun y => by
      --> y : Word
      --> ⊢ weight (L 0 :: x) y * (∑ p ∈ range 26, F p * site (fun j => L (j + 1)) (L 0 :: x) y p).negMulLog = 49 / 4 * (weight x y * (∑ p ∈ range 26, shift F p * site L x y p).negMulLog)
      simp [sum_range_succ, site, r, shift, a, b, weight]; ring
  --> h : size (negMulLog ∘ F) - size F * amb (diffs (L 0 :: x)) - excess F (fun j => L (j + 1)) (L 0 :: x) = 49 / 4 * (size (negMulLog ∘ shift F) - size (shift F) * amb (diffs x) - excess (shift F) L x)
  rw [s _ (by simp), show size (shift F) = _ from s id rfl, diffs, amb_cons, Function.id_comp] at h
  --> h : size (negMulLog ∘ F) - size F * (amb (diffs x) + amb1 (diffs x)) - … = 49 / 4 * (4 / 49 * size (negMulLog ∘ F) - 4 / 49 * size F * amb (diffs x) - excess (shift F) L x)
  linarith

end
end Lo

end

section -- Lo.Filter



/-! The filter, averaged over the input to come. Bit `j` of a label says whether the input bit `j` places before the last one differs from it. -/

namespace Lo
open Base Real
open Finset hiding diffs
noncomputable section
set_option maxHeartbeats 200000
attribute [local irreducible] excess Chain.mean

def bits : Bool → Word → Word
  | _, [] => []
  | r, c :: d => (r ^^ c) :: bits (r ^^ c) d

def sym : (Bool → Word → ℝ) →ₗ[ℝ] Word → ℝ := ⟨⟨fun f d => (f false (bits false d) + f true (bits true d)) / 2,
  fun _ _ => by ext; simp; ring⟩, fun _ _ => by ext; simp; /-> x✝ : Word  ⊢ (x✝² * x✝¹ false (bits false x✝) + x✝² * x✝¹ true (bits true x✝)) / 2 = x✝² * ((x✝¹ false (bits false x✝) + x✝¹ true (bits true x✝)) / 2) -/ ring⟩

variable {f g : Bool → Word → ℝ} {F G : ℕ → ℝ} {i l m x : ℕ} {s t : ℝ}

theorem sym_cons (f c d) : sym f (c :: d) = sym (fun r x => f (r ^^ c) (r :: x)) d := by
  cases c <;> simp [sym, bits, add_comm]

theorem sym_mem (h : ∀ r x, f r x ∈ Set.Icc s t) (d) : sym f d ∈ Set.Icc s t := by
  have := h false (bits false d); have := h true (bits true d)
  --> this✝ : f false (bits false d) ∈ Set.Icc s t;  this : f true (bits true d) ∈ Set.Icc s t
  simp [sym]; /-> ⊢ s ≤ (f false (bits false d) + f true (bits true d)) / 2 ∧ (f false (bits false d) + f true (bits true d)) / 2 ≤ t -/ grind

def label (l t : ℕ) : ℕ := if t = 2 then l else 2 * if t = 0 then l % 2048 else 2047 - l % 2048

theorem label_bit (l) (c : Bool) {j} (h : j < 11) : (label l c.toNat).testBit (j + 1) = (c ^^ l.testBit j) := by
  have a := Nat.testBit_mod_two_pow l 11 j
  --> a : (l % 2 ^ 11).testBit j = (decide (j < 11) && l.testBit j)
  have b := Nat.testBit_two_pow_sub_succ (Nat.mod_lt l (pow_pos two_pos 11)) j
  --> b : (2 ^ 11 - (l % 2 ^ 11 + 1)).testBit j = (decide (j < 11) && !(l % 2 ^ 11).testBit j)
  cases c <;> simp_all [label, Nat.testBit_succ]

def rate (x : ℕ) : ℝ := if x = 0 then 1 / 14 else 7 / 8

def coef (x t : ℕ) : ℝ := if x = 0 then if t = 2 then 1 / 14 else 0 else if t = 2 then 0 else 7 / 8

theorem coef_nonneg (x t) : 0 ≤ coef x t := by unfold coef; /-> ⊢ 0 ≤ if x = 0 then if t = 2 then 1 / 14 else 0 else if t = 2 then 0 else 7 / 8 -/ positivity

def Fed (x : ℕ) (F : ℕ → ℝ) := if x = 0 then F else shift F

def Kid (F : ℕ → ℝ) (m y : ℕ) := read (fun j => (m / 2 ^ j + y) % 2) F

def vec (a : ℕ → ℕ) : ℕ → ℝ := trunc 24 (a ·)

def fed (x : ℕ) (a : ℕ → ℕ) (p : ℕ) : ℕ := if x = 0 then if p < 24 then a p else 0 else if p < 2 then 0 else a (p - 2)

def kid (a : ℕ → ℕ) (m y p : ℕ) : ℕ := (m / 2 ^ (p / 2) + y) % 2 * a (2 * (p / 2) + 2) + if p % 2 = 0 then a (p + 1) else 0

theorem trunc_nonneg (h : 0 ≤ F) (n) : 0 ≤ trunc n F := fun p => ite_nonneg (h p) le_rfl

theorem vec_nonneg (a) : 0 ≤ vec a := trunc_nonneg (fun _ => Nat.cast_nonneg _) _

theorem Kid_nonneg (h : 0 ≤ F) (x m y) : 0 ≤ Kid (Fed x F) m y := fun p => by
  --> ⊢ 0 p ≤ Kid (Fed x F) m y p
  have : 0 ≤ Fed x F := ite_nonneg h fun p => ite_nonneg le_rfl (h _)
  exact add_nonneg (mul_nonneg (Nat.cast_nonneg _) (this _)) (ite_nonneg (this _) le_rfl)

theorem Fed_vec (x a) {p} (h : p < 26) : Fed x (vec a) p = fed x a p := by
  by_cases e : x = 0 <;> simp [Fed, fed, vec, trunc, shift, e, show p - 2 < 24 by omega]

theorem Kid_vec (x a m y) : vec (kid (fed x a) m y) = trunc 24 (Kid (Fed x (vec a)) m y) :=
  funext fun p => ite_congr rfl (fun h => by simp (disch := omega) [Kid, read, Fed_vec, kid]) fun _ => rfl

namespace Chain
variable (C : Chain)

def E (i : ℕ) : (Bool → Word → ℝ) →ₗ[ℝ] ℝ := C.mean i ∘ₗ sym

theorem E_mem (hi : i < C.D) (h : ∀ r x, f r x ∈ Set.Icc s t) : C.E i f ∈ Set.Icc s t := C.mean_mem hi (sym_mem h)

theorem E_const (hi : i < C.D) (t) : C.E i (fun _ _ => t) = t := by simpa using C.E_mem hi fun _ _ => ⟨le_refl t, le_rfl⟩

def alpha (i : ℕ) : ℝ := C.E i fun _ x => amb1 (diffs x)

def beta (i : ℕ) : ℝ := C.mv false C.alpha i + C.mv true C.alpha i

theorem amb1_mem (_ : Bool) (x) : amb1 (diffs x) ∈ Set.Icc 0 (1 / 4) := ⟨amb1_nonneg _, amb1_le_quarter _⟩

theorem beta_mem (hi : i < C.D) : C.beta i ∈ Set.Icc 0 (1 / 4) := by
  simp only [beta, mv, ← sum_add_distrib, ← add_mul]
  --> ⊢ ∑ x ∈ range C.D, (C.A false i x + C.A true i x) * C.alpha x ∈ Set.Icc 0 (1 / 4)
  exact (convex_Icc ..).sum_mem (fun _ _ => add_nonneg (C.A0 ..) (C.A0 ..)) (C.row i hi)
    fun j hj => C.E_mem (mem_range.1 hj) amb1_mem

theorem rate_le (n) : C.root n + C.avg C.beta - HZ ≤ capacity := by
  rw [show C.avg C.beta = C.avg C.alpha by rw [← C.avg_mv C.alpha]; /-> ⊢ C.avg C.beta = C.avg (C.mv false C.alpha) + C.avg (C.mv true C.alpha) -/ simp [avg, beta, mul_add, sum_add_distrib]]
  --> ⊢ C.root n + C.avg C.alpha - HZ ≤ capacity
  refine C.le_capacity (h := sym fun _ x => amb (diffs x)) (sym_mem amb1_mem) (by simp [sym, bits, diffs])
    (fun c d => by rw [sym_cons]; simp [sym, diffs, amb_cons]; ring) (fun d => ?_) n
  --> d : Word  ⊢ sym (fun x x_1 => amb (diffs x_1)) d ≤ amb d + 1
  have this (r) : amb (diffs (bits r d)) ≤ amb d + 1 := by
    obtain ⟨c, e⟩ : ∃ c, diffs (r :: bits r d) = d ++ [c] := by
      induction d generalizing r with
      --> ⊢ ∃ c, diffs (r :: bits r []) = [] ++ [c]
      | nil => exact ⟨_, rfl⟩
      --> c : Bool;  d : List Bool;  ih : ∀ (r : Bool), ∃ c, diffs (r :: bits r d) = d ++ [c]
      --> ⊢ ∃ c_1, diffs (r :: bits r (c :: d)) = c :: d ++ [c_1]
      | cons c d ih => rw [bits, diffs]; /-> ⊢ ∃ c_1, (r ^^ ((r ^^ c) :: bits (r ^^ c) d).headD false) :: diffs ((r ^^ c) :: bits (r ^^ c) d) = c :: d ++ [c_1] -/ simp [ih]
    have := congrArg amb e
    --> this : amb (diffs (r :: bits r d)) = amb (d ++ [c])
    rw [diffs, amb_cons, amb_snoc] at this
    --> this : amb (diffs (bits r d)) + amb1 (diffs (bits r d)) = amb d + amb1 (List.reverse d)
    linarith [amb1_le_quarter d.reverse, amb1_nonneg (diffs (bits r d))]
  simp [sym]; /-> ⊢ (amb (diffs (bits false d)) + amb (diffs (bits true d))) / 2 ≤ amb d + 1 -/ linarith [this false, this true]

def X (F : ℕ → ℝ) (l i : ℕ) : ℝ := C.E i fun r => excess F (r ^^ l.testBit ·)

def J (F G : ℕ → ℝ) (l i : ℕ) : ℝ := C.X (F + G) l i - C.X F l i - C.X G l i

theorem X_mem (hi : i < C.D) (h : 0 ≤ F) (l) : 0 ≤ C.X F l i ∧ C.X F l i ≤ 8 * size F := C.E_mem hi fun _ => excess_mem h _

theorem X_smul (t : ℝ) (F l i) : C.X (t • F) l i = t * C.X F l i :=
  .trans (congrArg (C.E i) (funext₂ fun _ => excess_smul t F _)) ((C.E i).map_smul ..)

@[simp] theorem X_zero : C.X 0 l i = 0 := by simpa using C.X_smul 0 0 l i

theorem X_congr (h : ∀ p, F p = 0 ∨ l % 2 ^ (p / 2) = m % 2 ^ (p / 2)) : C.X F l i = C.X F m i :=
  congrArg (C.E i) <| funext₂ fun r x => excess_congr fun p => (h p).imp_right fun e j hj => by
    --> ⊢ (r ^^ l.testBit j) = (r ^^ m.testBit j)
    simpa [hj] using congr(($e).testBit j)

theorem J_trunc (hi : i < C.D) (hF : 0 ≤ F) (hG : 0 ≤ G) (n l) : C.J (trunc n F) (trunc n G) l i ≤ C.J F G l i := by
  rw [← sub_nonneg]
  --> ⊢ 0 ≤ C.J F G l i - C.J (trunc n F) (trunc n G) l i
  unfold J X
  --> ⊢ 0 ≤ ((((C.E i) fun r => excess (F + G) fun x => r ^^ l.testBit x) - (C.E i) fun r => excess F fun x => r ^^ l.testBit x) - (C.E i) fun r => excess G fun x => r ^^ l.testBit x) - ((((C.E i) fun r => excess (trunc n F + trunc n G) fun x => r ^^ l.testBit x) - (C.E i) fun r => excess (trunc n F) fun x => r ^^ l.testBit x) - (C.E i) fun r => excess (trunc n G) fun x => r ^^ l.testBit x)
  repeat rw [← LinearMap.map_sub]
  --> ⊢ 0 ≤ (C.E i) ((((fun r => …) - …) - …) - (((fun r => …) - …) - …))
  refine (C.E_mem (s := 0) (t := 8 * (size (F + G) + size (trunc n F) + size (trunc n G))) hi fun r x => ⟨?_, ?_⟩).1
  --> r : Bool;  x : Word
  --> ⊢ 0 ≤ ((((fun r => excess (F + G) fun x => r ^^ l.testBit x) - fun r => excess F fun x => r ^^ l.testBit x) - fun r => excess G fun x => r ^^ l.testBit x) - (((fun r => excess (trunc n F + trunc n G) fun x => r ^^ l.testBit x) - fun r => excess (trunc n F) fun x => r ^^ l.testBit x) - fun r => excess (trunc n G) fun x => r ^^ l.testBit x)) r x
  · exact sub_nonneg.2 (excess_trunc hF hG ..)
  --> r : Bool;  x : Word  ⊢ … r x ≤ 8 * (size (F + G) + size (trunc n F) + size (trunc n G))
  have m {F} (h : 0 ≤ F) := excess_mem h (r ^^ l.testBit ·) x
  --> m : ∀ {F : ℕ → ℝ}, 0 ≤ F → 0 ≤ excess F (fun x => r ^^ l.testBit x) x ∧ excess F (fun x => r ^^ l.testBit x) x ≤ 8 * size F
  have a := trunc_nonneg hF n
  --> a : 0 ≤ trunc n F
  have b := trunc_nonneg hG n
  --> b : 0 ≤ trunc n G
  change excess _ _ _ - excess _ _ _ - excess _ _ _ - (excess _ _ _ - excess _ _ _ - excess _ _ _) ≤ _
  --> ⊢ excess (F + G) (fun x => r ^^ l.testBit x) x - excess F (fun x => r ^^ l.testBit x) x - excess G (fun x => r ^^ l.testBit x) x - (excess (trunc n F + trunc n G) (fun x => r ^^ l.testBit x) x - excess (trunc n F) (fun x => r ^^ l.testBit x) x - excess (trunc n G) (fun x => r ^^ l.testBit x) x) ≤ …
  linarith [m hF, m hG, m a, m b, m (add_nonneg a b), m (add_nonneg hF hG)]

theorem J_nonneg (hi : i < C.D) (hF : 0 ≤ F) (hG : 0 ≤ G) (l) : 0 ≤ C.J F G l i :=
  le_trans (by simp [J, show ∀ F, trunc 0 F = 0 from fun _ => rfl]) (C.J_trunc hi hF hG 0 l)

theorem X_mono (hi : i < C.D) (hF : 0 ≤ F) (h : F ≤ G) (l) : C.X F l i ≤ C.X G l i := by
  have := C.J_nonneg hi hF (sub_nonneg.2 h) l
  --> this : 0 ≤ C.J F (G - F) l i
  rw [J, add_sub_cancel] at this
  --> this : 0 ≤ C.X G l i - C.X F l i - C.X (G - F) l i
  linarith [C.X_mem hi (sub_nonneg.2 h) l]

theorem X_read (hi : i < C.D) (a : F 0 = 0) (b : F 26 = 0) (l) :
    14 * C.X F l i = reward F + (C.X (Kid F l 0) l i + C.X (Kid F l 1) l i) := by
  rw [← C.E_const hi (reward F), ← X_smul]
  --> ⊢ C.X (14 • F) l i = ((C.E i) fun x x_1 => reward F) + (C.X (Kid F l 0) l i + C.X (Kid F l 1) l i)
  simp only [X, ← map_add]
  --> ⊢ ((C.E i) fun r => excess (14 • F) fun x => r ^^ l.testBit x) = (C.E i) ((fun x x_1 => reward F) + ((fun r => excess (Kid F l 0) fun x => r ^^ l.testBit x) + fun r => excess (Kid F l 1) fun x => r ^^ l.testBit x))
  congr 1; ext r x
  --> r : Bool;  x : Word  ⊢ excess (14 • F) (fun x => r ^^ l.testBit x) x = … r x
  have this (b : Bool) (j) : ((r ^^ l.testBit j) == b).toNat = (l / 2 ^ j + (r == b).toNat) % 2 := by
    rw [Nat.add_mod, ← Nat.toNat_testBit]
    --> ⊢ ((r ^^ l.testBit j) == b).toNat = ((l.testBit j).toNat + (r == b).toNat % 2) % 2
    cases r <;> cases b <;> cases l.testBit j <;> rfl
  simp only [excess_smul, excess_read a b, this, Fintype.sum_bool]
  --> ⊢ reward F + (excess (read (fun j => (l / 2 ^ j + (r == true).toNat) % 2) F) (fun x => r ^^ l.testBit x) x + excess (read (fun j => (l / 2 ^ j + (r == false).toNat) % 2) F) (fun x => r ^^ l.testBit x) x) = …
  cases r
  --> this : ∀ (b : Bool) (j : ℕ), ((false ^^ l.testBit j) == b).toNat = (l / 2 ^ j + (false == b).toNat) % 2
  --> ⊢ reward F + (excess (read (fun j => (l / 2 ^ j + (false == true).toNat) % 2) F) (fun x => false ^^ l.testBit x) x + excess (read (fun j => (l / 2 ^ j + (false == false).toNat) % 2) F) (fun x => false ^^ l.testBit x) x) = … false x
  exacts [rfl, congrArg _ (add_comm ..)]

theorem X_shift (hi : i < C.D) (h : 0 ≤ F) (z : ∀ p, 24 ≤ p → F p = 0) (l) :
    C.X F l i = ∑ c, C.mv c (fun j => 49 / 4 * C.X (shift F) (label l c.toNat) j - size F * C.alpha j) i := by
  refine (C.mean_step hi (sym_mem fun _ => excess_mem h _)).trans ?_
  --> ⊢ ∑ c, C.mv c (fun x => (C.mean x) fun d => sym (fun x => excess F fun x_1 => x ^^ l.testBit x_1) (c :: d)) i = …
  refine sum_congr rfl fun c _ => congrArg (C.mv c · i) (funext fun j => ?_)
  --> c : Bool;  x✝ : c ∈ univ;  j : ℕ  ⊢ ((C.mean j) …) = …
  simp only [sym_cons, X, alpha]
  --> ⊢ ((C.mean j) fun d => sym (fun r x => excess F (fun x => r ^^ c ^^ l.testBit x) (r :: x)) d) = (49 / 4 * (C.E j) fun r => excess (shift F) fun x => r ^^ (label l c.toNat).testBit x) - size F * (C.E j) fun x x_1 => amb1 (diffs x_1)
  rw [← smul_eq_mul, ← smul_eq_mul, ← LinearMap.map_smul, ← LinearMap.map_smul, ← LinearMap.map_sub]
  --> ⊢ … = (C.E j) (((49 / 4) • …) - size F • fun x x_1 => amb1 (diffs x_1))
  refine congrArg (C.E j) (funext₂ fun r x => eq_sub_of_add_eq ?_)
  --> r : Bool;  x : Word  ⊢ … + (size F • fun x x_1 => amb1 (diffs x_1)) r x = … r x
  have := excess_shift (z _ le_rfl) (z _ (by simp)) (fun j => if j = 0 then r else (r ^^ c) ^^ l.testBit (j - 1)) x
  --> this : excess F (fun j => if j + 1 = 0 then r else r ^^ c ^^ l.testBit (j + 1 - 1)) ((if 0 = 0 then r else r ^^ c ^^ l.testBit (0 - 1)) :: x) + size F * amb1 (diffs x) = 49 / 4 * excess (shift F) (fun j => if j = 0 then r else r ^^ c ^^ l.testBit (j - 1)) x
  refine this.trans <| congrArg (49 / 4 * ·) (excess_congr fun p => (le_or_gt 26 p).imp (fun h => by simp [shift, z (p - 2) (by omega)]) ?_)
  --> p : ℕ
  --> ⊢ p < 26 → ∀ j < p / 2, (if j = 0 then r else r ^^ c ^^ l.testBit (j - 1)) = (r ^^ (label l c.toNat).testBit j)
  rintro h (_ | j) hj
  --> h : p < 26;  hj : 0 < p / 2
  --> ⊢ (if 0 = 0 then r else r ^^ c ^^ l.testBit (0 - 1)) = (r ^^ (label l c.toNat).testBit 0)
  · cases c <;> simp [label]
  --> h : p < 26;  hj : j + 1 < p / 2
  --> ⊢ (if j + 1 = 0 then r else r ^^ c ^^ l.testBit (j + 1 - 1)) = (r ^^ (label l c.toNat).testBit (j + 1))
  · simp [label_bit l c (show j < 11 by omega)]

def B (t i j : ℕ) : ℝ := if t = 2 then if i = j then 1 else 0 else C.A (t == 1) i j

theorem B_nonneg (t i j) : 0 ≤ C.B t i j := ite_nonneg (by positivity) (C.A0 ..)

/-- One step: the sum over the new label, the output and the new state. -/
def step (x l i : ℕ) (v : ℕ → ℕ → ℕ → ℝ) : ℝ :=
  ∑ j ∈ range C.D, ∑ k ∈ range 6, coef x (k / 2) * C.B (k / 2) i j * v (label l (k / 2)) (k % 2) j

theorem step_mono {v w : ℕ → ℕ → ℕ → ℝ} (h : ∀ m y, ∀ j < C.D, v m y j ≤ w m y j) : C.step x l i v ≤ C.step x l i w :=
  sum_le_sum fun _ hj => sum_le_sum fun _ _ =>
    mul_le_mul_of_nonneg_left (h _ _ _ (mem_range.1 hj)) (mul_nonneg (coef_nonneg ..) (C.B_nonneg ..))

theorem X_eq (hi : i < C.D) (h : 0 ≤ F) (z : ∀ p, 24 ≤ p → F p = 0) (o : x = 0 → F 0 = 0) (l) :
    rate x * reward (Fed x F) + C.step x l i (fun m y => C.X (Kid (Fed x F) m y) m) =
      C.X F l i + size F * if x = 0 then 0 else C.beta i := by
  by_cases e : x = 0
  --> e : x = 0
  · simp [rate, Fed, step, coef, B, e, sum_range_succ, sum_add_distrib, hi, label]
    --> ⊢ 14⁻¹ * reward F + (14⁻¹ * C.X (Kid F l 0) l i + 14⁻¹ * C.X (Kid F l 1) l i) = C.X F l i
    linarith [C.X_read hi (o e) (z _ (by simp)) l]
  --> e : ¬x = 0
  rw [C.X_shift hi h z, ← mul_one (rate x * _), ← C.row i hi]
  --> ⊢ (rate x * reward (Fed x F) * ∑ j ∈ range C.D, (C.A false i j + C.A true i j) + …) = ∑ c, C.mv c (fun j => 49 / 4 * C.X (shift F) (label l c.toNat) j - size F * C.alpha j) i + …
  simp only [e, if_false, beta, Fintype.sum_bool, mv, step, ← sum_add_distrib, mul_sum]
  refine sum_congr rfl fun j hj => ?_
  --> j : ℕ;  hj : j ∈ range C.D  ⊢ (long)
  have r := C.X_read (F := shift F) (mem_range.1 hj) rfl (z _ le_rfl)
  --> r : ∀ (l : ℕ), 14 * C.X (shift F) l j = reward (shift F) + (C.X (Kid (shift F) l 0) l j + C.X (Kid (shift F) l 1) l j)
  --> ⊢ (long)
  simp [rate, Fed, coef, B, e, sum_range_succ]
  linear_combination -7 / 8 * (C.A false i j * r (label l 0) + C.A true i j * r (label l 1))

theorem X_step (hi : i < C.D) (a : ℕ → ℕ) (l) :
    ∑ j ∈ range 12, rate (a 0) * pw (2 * j) * h2 (fed (a 0) a (2 * j + 1)) (fed (a 0) a (2 * j + 2)) +
      C.step (a 0) l i (fun m y => C.X (vec (kid (fed (a 0) a) m y)) m) ≤
      C.X (vec a) l i + size (vec a) * if a 0 = 0 then 0 else C.beta i := by
  rw [← C.X_eq hi (vec_nonneg a) (fun _ h => if_neg h.not_gt) (by simp [vec, trunc]), reward, mul_sum]
  --> ⊢ … ≤ ∑ i ∈ range 12, rate (a 0) * (pw (2 * i) * h2 (Fed (a 0) (vec a) (2 * i + 1)) (Fed (a 0) (vec a) (2 * i + 2))) + C.step (a 0) l i fun m y => C.X (Kid (Fed (a 0) (vec a)) m y) m
  refine add_le_add (sum_le_sum fun j hj => ?_) (C.step_mono fun m y j hj => C.X_mono hj (vec_nonneg _) (fun p => ?_) _)
  --> j : ℕ;  hj : j ∈ range 12
  --> ⊢ … ≤ rate (a 0) * (pw (2 * j) * h2 (Fed (a 0) (vec a) (2 * j + 1)) (Fed (a 0) (vec a) (2 * j + 2)))
  · rw [Fed_vec, Fed_vec, mul_assoc] <;> grind
  --> m y j : ℕ;  hj : j < C.D;  p : ℕ  ⊢ vec (kid (fed (a 0) a) m y) p ≤ Kid (Fed (a 0) (vec a)) m y p
  · rw [Kid_vec]; /-> ⊢ trunc 24 (Kid (Fed (a 0) (vec a)) m y) p ≤ Kid (Fed (a 0) (vec a)) m y p -/ exact ite_le_sup .. |>.trans (max_le le_rfl (Kid_nonneg (vec_nonneg a) _ _ _ p))

theorem J_step (hi : i < C.D) (a b : ℕ → ℕ) (e : x = a 0 + b 0) (l) :
    ∑ j ∈ range 12, rate x * pw (2 * j) * (h2 (fed x a (2 * j + 1) + fed x a (2 * j + 2)) (fed x b (2 * j + 1) + fed x b (2 * j + 2))
      - (h2 (fed x a (2 * j + 1)) (fed x b (2 * j + 1)) + h2 (fed x a (2 * j + 2)) (fed x b (2 * j + 2)))) +
      C.step x l i (fun m y => C.J (vec (kid (fed x a) m y)) (vec (kid (fed x b) m y)) m) ≤ C.J (vec a) (vec b) l i := by
  have p := vec_nonneg
  --> p : ∀ (a : ℕ → ℕ), 0 ≤ vec a
  have h1 := C.X_eq (x := x) hi (p a) (fun _ h => if_neg h.not_gt) (by simp [vec, trunc]; omega) l
  --> h1 : (rate x * reward (Fed x (vec a)) + C.step x l i fun m y => C.X (Kid (Fed x (vec a)) m y) m) = C.X (vec a) l i + size (vec a) * if x = 0 then 0 else C.beta i
  have h2 := C.X_eq (x := x) hi (p b) (fun _ h => if_neg h.not_gt) (by simp [vec, trunc]; omega) l
  --> h2 : (rate x * reward (Fed x (vec b)) + C.step x l i fun m y => C.X (Kid (Fed x (vec b)) m y) m) = C.X (vec b) l i + size (vec b) * if x = 0 then 0 else C.beta i
  have h3 := C.X_eq (x := x) hi (add_nonneg (p a) (p b)) (by simp [vec, trunc]; grind) (by simp_all [vec, trunc]) l
  --> h3 : (rate x * reward (Fed x (vec a + vec b)) + C.step x l i fun m y => C.X (Kid (Fed x (vec a + vec b)) m y) m) = C.X (vec a + vec b) l i + size (vec a + vec b) * if x = 0 then 0 else C.beta i
  have h4 := C.step_mono (x := x) (l := l) (i := i) fun m y j hj =>
    C.J_trunc hj (Kid_nonneg (p a) x m y) (Kid_nonneg (p b) x m y) 24 m
  --> h4 : (C.step x l i fun m y => C.J (trunc 24 (Kid (Fed x (vec a)) m y)) (trunc 24 (Kid (Fed x (vec b)) m y)) m) ≤ C.step x l i fun m y => C.J (Kid (Fed x (vec a)) m y) (Kid (Fed x (vec b)) m y) m
  have f (F G) : Fed x (F + G) = Fed x F + Fed x G := by
    unfold Fed; /-> ⊢ (if x = 0 then F + G else shift (F + G)) = (if x = 0 then F else shift F) + if x = 0 then G else shift G -/ split <;> ext <;> simp [shift, ite_add_ite]
  have k (F G m y) : Kid (F + G) m y = Kid F m y + Kid G m y := by ext; simp [Kid, read]; /-> ⊢ (↑((m / 2 ^ (x✝ / 2) + y) % 2) * (F (2 * (x✝ / 2) + 2) + G (2 * (x✝ / 2) + 2)) + if x✝ % 2 = 0 then F (x✝ + 1) + G (x✝ + 1) else 0) = (↑((m / 2 ^ (x✝ / 2) + y) % 2) * F (2 * (x✝ / 2) + 2) + if x✝ % 2 = 0 then F (x✝ + 1) else 0) + (↑((m / 2 ^ (x✝ / 2) + y) % 2) * G (2 * (x✝ / 2) + 2) + if x✝ % 2 = 0 then G (x✝ + 1) else 0) -/ split <;> ring
  simp only [← Kid_vec] at h4
  --> h4 : (C.step x l i fun m y => C.J (vec (kid (fed x a) m y)) (vec (kid (fed x b) m y)) m) ≤ …
  grw [h4]
  --> ⊢ (∑ j ∈ range 12, rate x * pw (2 * j) * (Base.h2 … … - (Base.h2 ↑(fed x a (2 * j + 1)) ↑(fed x b (2 * j + 1)) + Base.h2 ↑(fed x a (2 * j + 2)) ↑(fed x b (2 * j + 2)))) + C.step x l i fun m y => C.J (Kid (Fed x (vec a)) m y) (Kid (Fed x (vec b)) m y) m) ≤ C.J (vec a) (vec b) l i
  rw [sum_congr rfl fun j hj => by rw [← Fed_vec, ← Fed_vec, ← Fed_vec, ← Fed_vec] <;> grind]
  --> ⊢ (∑ j ∈ range 12, rate x * pw (2 * j) * (Base.h2 (Fed x (vec a) (2 * j + 1) + Fed x (vec a) (2 * j + 2)) (Fed x (vec b) (2 * j + 1) + Fed x (vec b) (2 * j + 2)) - (Base.h2 (Fed x (vec a) (2 * j + 1)) (Fed x (vec b) (2 * j + 1)) + Base.h2 (Fed x (vec a) (2 * j + 2)) (Fed x (vec b) (2 * j + 2)))) + …) ≤ C.J (vec a) (vec b) l i
  simp only [J, step, reward, size, f, k, Base.h2, Pi.add_apply, mul_sum, mul_sub, mul_add, add_mul, sum_sub_distrib,
    sum_add_distrib, mul_assoc, add_add_add_comm _ (Fed x (vec a) (_ + 2))] at h1 h2 h3 ⊢
  linarith

end Chain
end
end Lo

end

section -- Prob.Core


/-! Outer expectations over a draw, and the tactics `indep`, `peel`, `simple`. See docs/PROB.md. -/

namespace Prob
open Chance MeasureTheory Finset

variable {α β : Type}

/-- Measurable with finitely many values, as is every program that only uses `randint`. -/
structure Simple (f : Draw → α) : Prop where
  fin : (Set.range f).Finite
  meas : ∀ s, MeasurableSet (f ⁻¹' s)

/-- Compute `f`, then `g`. The tactic `peel` brings a goal into this form. -/
def Then (f : Draw → α) (g : α → Draw → β) : Draw → β := fun d => g (f d) d

namespace Simple
variable {f : Draw → α}

theorem const (a : α) : Simple fun _ => a :=
  ⟨Set.finite_range_const, fun s => MeasurableSet.const (a ∈ s)⟩

theorem bind {g : α → Draw → β} (hf : Simple f) (hg : ∀ a, Simple (g a)) : Simple (Then f g) := by
  refine ⟨(hf.fin.biUnion fun a _ => (hg a).fin).subset ?_, fun s => ?_⟩
  --> ⊢ Set.range (Then f g) ⊆ ⋃ i ∈ Set.range f, Set.range (g i)
  · rintro _ ⟨d, rfl⟩; /-> d : Draw  ⊢ Then f g d ∈ ⋃ i ∈ Set.range f, Set.range (g i) -/ exact Set.mem_biUnion ⟨d, rfl⟩ ⟨d, rfl⟩
  --> s : Set β  ⊢ MeasurableSet (Then f g ⁻¹' s)
  · convert hf.fin.measurableSet_biUnion fun a _ => (hf.meas {a}).inter ((hg a).meas s)
    --> ⊢ Then f g ⁻¹' s = ⋃ b ∈ Set.range f, f ⁻¹' {b} ∩ g b ⁻¹' s
    ext d; simp [Then]; /-> d : Draw  ⊢ g (f d) d ∈ s ↔ ∃ i, f d = f i ∧ g (f i) d ∈ s -/ grind

theorem map (hf : Simple f) (g : α → β) : Simple fun d => g (f d) := hf.bind fun a => const (g a)

theorem map₂ {γ : Type} {g : Draw → β} (hf : Simple f) (hg : Simple g) (h : α → β → γ) :
    Simple fun d => h (f d) (g d) := hf.bind fun a => hg.map (h a)

protected theorem part (hf : Simple f) (i : ℕ) : Simple fun d => f (part d i) :=
  ⟨hf.fin.subset (Set.range_comp_subset_range _ f), fun s => measurable_part i (hf.meas s)⟩

protected theorem randint (j n : ℕ) : Simple (randint · j n) := by
  refine ⟨(Set.finite_le_nat n).subset ?_, fun s => measurable_randint j n trivial⟩
  --> ⊢ (Set.range fun x => randint x j n) ⊆ {i | i ≤ n}
  rintro _ ⟨d, rfl⟩
  --> d : Draw  ⊢ (fun x => randint x j n) d ∈ {i | i ≤ n}
  rcases n.eq_zero_or_pos with rfl | h
  --> ⊢ (fun x => randint x j 0) d ∈ {i | i ≤ 0}
  · simp [randint]
  --> h : n > 0
  · exact (randint_lt d j h).le

@[to_additive] protected theorem prod [CommMonoid α] {s : Finset β} {f : β → Draw → α}
    (h : ∀ i ∈ s, Simple (f i)) : Simple fun d => ∏ i ∈ s, f i d := by
  simp only [← prod_apply]
  --> ⊢ Simple fun d => (∏ c ∈ s, f c) d
  exact prod_induction f Simple (fun _ _ a b => a.map₂ b (· * ·)) (const 1) h

theorem cases (c : Prop) [Decidable c] {a b : Draw → α} (g : α → Draw → β)
    (ha : c → Simple fun d => g (a d) d) (hb : ¬c → Simple fun d => g (b d) d) :
    Simple (Then (fun d => if c then a d else b d) g) := by
  split_ifs with h
  --> h : c  ⊢ Simple (Then (fun d => a d) g)
  exacts [ha h, hb h]

theorem integrable {f : Draw → ℝ} (h : Simple f) : Integrable f law :=
  SimpleFunc.integrable_of_isFiniteMeasure ⟨f, fun _ => h.meas _, h.fin⟩

end Simple

open Classical in
/-- The numbers in `A` and the parts in `B` come from `d`, and the others from `e`. -/
noncomputable def mix (A B : ℕ → Prop) (d e : Draw) : Draw := fun k =>
  if k.1.head?.elim (A k.2) B then d k else e k

section
variable {A B : ℕ → Prop} {d e : Draw} {i n : ℕ}
theorem part_mix (h : B i) : part (mix A B d e) i = part d i := funext fun _ => if_pos h
theorem part_mix' (h : ¬B i) : part (mix A B d e) i = part e i := funext fun _ => if_neg h
theorem uniform_mix (h : A i) : uniform (mix A B d e) i = uniform d i := by simp [uniform, mix, h]
theorem uniform_mix' (h : ¬A i) : uniform (mix A B d e) i = uniform e i := by simp [uniform, mix, h]
theorem randint_mix (h : A i) : randint (mix A B d e) i n = randint d i n := by
  rw [randint, uniform_mix h, randint]
theorem randint_mix' (h : ¬A i) : randint (mix A B d e) i n = randint e i n := by
  rw [randint, uniform_mix' h, randint]
theorem mix_swap : mix (¬A ·) (¬B ·) d e = mix A B e d := by
  funext ⟨l, j⟩; /-> l : List ℕ;  j : ℕ  ⊢ mix (fun x => ¬A x) (fun x => ¬B x) d e (l, j) = mix A B e d (l, j) -/ cases l <;> simp [mix] <;> grind
theorem mix_mix {c : Draw} : mix A B c (mix A B d e) = mix A B c e := by
  funext k; unfold mix; /-> k : List ℕ × ℕ  ⊢ (if k.1.head?.elim (A k.2) B then c k else if k.1.head?.elim (A k.2) B then d k else e k) = if k.1.head?.elim (A k.2) B then c k else e k -/ split_ifs <;> rfl
theorem mix_mix' {c : Draw} : mix A B (mix A B d e) c = mix A B d c := by
  funext k; unfold mix; /-> k : List ℕ × ℕ  ⊢ (if k.1.head?.elim (A k.2) B then if k.1.head?.elim (A k.2) B then d k else e k else c k) = if k.1.head?.elim (A k.2) B then d k else c k -/ split_ifs <;> rfl
end

theorem law_mix (A B : ℕ → Prop) :
    MeasurePreserving (fun p : Draw × Draw => mix A B p.1 p.2) (law.prod law) law := by
  classical
  have m : Measurable fun p : Draw × Draw => mix A B p.1 p.2 :=
    measurable_pi_lambda _ fun k => by unfold mix; /-> k : List ℕ × ℕ  ⊢ Measurable fun c => if k.1.head?.elim (A k.2) B then c.1 k else c.2 k -/ split_ifs <;> fun_prop
  refine ⟨m, Measure.eq_infinitePi _ fun s t ht => ?_⟩
  --> s : Finset (List ℕ × ℕ);  t : List ℕ × ℕ → Set ↑unitInterval
  --> ht : ∀ (i : List ℕ × ℕ), MeasurableSet (t i)
  --> ⊢ (Measure.map (fun p => mix A B p.1 p.2) (law.prod law)) ((↑s).pi t) = ∏ i ∈ s, volume (t i)
  let P (k : List ℕ × ℕ) := k.1.head?.elim (A k.2) B
  rw [Measure.map_apply m (.pi s.countable_toSet fun i _ => ht i), ← prod_filter_mul_prod_filter_not s P,
    ← Measure.infinitePi_pi (fun _ => volume) fun i _ => ht i,
    ← Measure.infinitePi_pi (fun _ => volume) fun i _ => ht i, ← Measure.prod_prod]
  congr 1
  --> ⊢ (fun p => mix A B p.1 p.2) ⁻¹' (↑s).pi t = (↑({x ∈ s | P x})).pi t ×ˢ (↑({x ∈ s | ¬P x})).pi t
  ext p
  --> p : Draw × Draw
  --> ⊢ p ∈ (fun p => mix A B p.1 p.2) ⁻¹' (↑s).pi t ↔ p ∈ (↑({x ∈ s | P x})).pi t ×ˢ (↑({x ∈ s | ¬P x})).pi t
  simp only [Set.mem_preimage, Set.mem_pi, Set.mem_prod, mem_coe, mem_filter, mix, P]
  --> ⊢ (∀ i ∈ s, (if i.1.head?.elim (A i.2) B then p.1 i else p.2 i) ∈ t i) ↔ (∀ (i : List ℕ × ℕ), i ∈ s ∧ i.1.head?.elim (A i.2) B → p.1 i ∈ t i) ∧ ∀ (i : List ℕ × ℕ), i ∈ s ∧ ¬i.1.head?.elim (A i.2) B → p.2 i ∈ t i
  grind

/-- `f` and `g` use different numbers and parts of the draw. Proved by `indep`. -/
def Indep (f : Draw → α) (g : Draw → β) : Prop :=
  ∃ A B, ∀ d e, f (mix A B d e) = f d ∧ g (mix A B d e) = g e

/-- `f` uses only the numbers and parts whose index is in `A`. Proved by `indep`. -/
def Uses (A : ℕ → Prop) (f : Draw → α) : Prop := ∀ d e, f (mix A A d e) = f d

theorem Uses.congr {A : ℕ → Prop} {f : Draw → α} (h : Uses A f) {d e : Draw}
    (H : ∀ k : List ℕ × ℕ, A (k.1.headD k.2) → d k = e k) : f d = f e := by
  rw [← h d e]
  --> ⊢ f (mix A A d e) = f e
  congr 1
  --> ⊢ mix A A d e = e
  funext ⟨l, j⟩
  --> l : List ℕ;  j : ℕ  ⊢ mix A A d e (l, j) = e (l, j)
  unfold mix
  --> ⊢ (if (l, j).1.head?.elim (A (l, j).2) A then d (l, j) else e (l, j)) = e (l, j)
  split_ifs with a
  --> a : (l, j).1.head?.elim (A (l, j).2) A  ⊢ d (l, j) = e (l, j)
  exacts [H _ (by cases l <;> exact a), rfl]

theorem Uses.mono {A B : ℕ → Prop} {f : Draw → α} (h : Uses A f) (H : ∀ i, A i → B i) : Uses B f :=
  fun d e => h.congr fun ⟨l, j⟩ a => by cases l <;> exact if_pos (H _ a)

theorem Uses.indep {A B : ℕ → Prop} {f : Draw → α} {g : Draw → β} (hf : Uses A f) (hg : Uses B g)
    (H : ∀ i, B i → ¬A i) : Indep f g :=
  ⟨A, A, fun d e => ⟨hf d e, hg.congr fun ⟨l, j⟩ a => by cases l <;> exact if_neg (H _ a)⟩⟩

theorem Uses.map {A : ℕ → Prop} {f : Draw → α} (h : Uses A f) (g : α → β) : Uses A fun d => g (f d) :=
  fun d e => congrArg g (h d e)

theorem Indep.map {γ δ : Type} {f : Draw → α} {g : Draw → β} (h : Indep f g) (u : α → γ) (v : β → δ) :
    Indep (fun d => u (f d)) fun d => v (g d) :=
  let ⟨A, B, h⟩ := h; ⟨A, B, fun d e => ⟨congrArg u (h d e).1, congrArg v (h d e).2⟩⟩

section Tactics
open Lean Meta Elab Tactic

/-- The body of `f d`, with `let`s and `Then`s unfolded. -/
def openBody (f d : Expr) : MetaM Expr := do
  Core.transform (← instantiateMVars (.app f d)) (pre := fun e => do
    if let .letE _ _ v b _ := e then return .visit (b.instantiate1 v)
    if let .mdata _ e := e then return .visit e
    if e.isHeadBetaTarget then return .visit e.headBeta
    if let some e ← delta? e (· == ``Then) then return .visit e
    return .continue)

/-- The indices with which `f` applies one of the functions `ns` to its draw, if they are closed terms. -/
def slotsOf (f : Expr) (ns : List Name) : MetaM (Option (Array Expr)) :=
  withLocalDeclD `d (mkConst ``Draw) fun d => do
    let r ← IO.mkRef #[]
    (← openBody f d).forEach fun e => do
      if let .app (.app (.const n _) x) i := e then
        if x == d && ns.contains n then r.modify (·.push i)
    let r ← r.get
    return if r.any (·.hasLooseBVars) then none else some r

/-- A set of indices that contains those of `f` and not those of `g`. -/
def separate (f g : Expr) (ns : List Name) : MetaM Expr :=
  withLocalDeclD `i (mkConst ``Nat) fun i => do
    let any (r : Array Expr) := r.foldl (fun p j => mkOr p (mkNatEq i j)) (mkConst ``False)
    if let some r ← slotsOf f ns then return ← mkLambdaFVars #[i] (any r)
    if let some r ← slotsOf g ns then return ← mkLambdaFVars #[i] (mkNot (any r))
    throwError "indep: both sides loop over the draw. Give one of them a part of its own."

/-- `omega`, which also knows that `i < n` if `i ∈ range n`. -/
elab "range_omega" : tactic => withMainContext do
  for h in ← getLCtx do
    let t ← instantiateMVars h.type
    if t.isAppOfArity ``Membership.mem 5 && t.appFn!.appArg!.isAppOf ``Finset.range then
      evalTactic (← `(tactic| have := Finset.mem_range.1 $(← Term.exprToSyntax h.toExpr)))
  evalTactic (← `(tactic| omega))

macro "mix_simp" : tactic => `(tactic|
  simp +contextual (disch := first | (try simp only [or_true, true_or, false_or, not_false_eq_true, not_true_eq_false]) <;> range_omega | fail)
    only [Then, part_mix, part_mix', uniform_mix, uniform_mix', randint_mix, randint_mix', and_self])

/-- Proves `Indep f g` and `Uses A f`, if the draw occurs only as `part d i`, `randint d j n`, `uniform d j`. -/
elab "indep" : tactic => do
  evalTactic (← `(tactic| intros))
  withMainContext do
    let t := (← getMainTarget).cleanupAnnotations
    if t.hasExprMVar then throwError "indep: the goal still has holes{indentExpr t}"
    if let mkApp4 (.const ``Indep _) _ _ f g := t then
      let A ← Term.exprToSyntax (← separate f g [``randint, ``uniform])
      let B ← Term.exprToSyntax (← separate f g [``part])
      evalTactic (← `(tactic| refine ⟨$A, $B, ?_⟩))
    evalTactic (← `(tactic| (intro d e; mix_simp; done)))

/-- The first subterm of `e` to be evaluated that uses `d` otherwise than through a number it has computed. -/
partial def firstAtom (d e : Expr) (ifs : Bool) : MetaM Expr := do
  let args := e.getAppArgs
  if ifs && e.isAppOfArity ``ite 5 && !d.occurs args[1]! then return e
  for a in args do
    if d.occurs a && a != d then
      let t ← whnfR (← inferType a)
      if !t.isForall then return ← firstAtom d a ifs
      if a.isAppOf ``part then
        let r ← firstAtom d a ifs
        if r != a then return r
  return e

def peelGoal (pick : Expr → Expr → TacticM Expr) : TacticM Unit := withMainContext do
  let t := (← getMainTarget).cleanupAnnotations
  let args := t.getAppArgs
  for i in [:args.size] do
    let .forallE _ dom _ _ ← inferType args[i]! | continue
    unless ← isDefEq dom (mkConst ``Draw) do continue
    let new ← withLocalDeclD `d (mkConst ``Draw) fun d => do
      let body ← openBody args[i]! d
      let e ← pick d body
      withLocalDeclD `a (← inferType e) fun a => do
        mkAppM ``Then #[← mkLambdaFVars #[d] e,
          ← mkLambdaFVars #[a, d] (body.replace fun x => if x == e then some a else none)]
    return ← liftMetaTactic1 fun g => g.replaceTargetDefEq (mkAppN t.getAppFn (args.set! i new))
  throwError "peel: no function of the draw"

/-- Writes the goal's function of the draw as `Then f g`, where `f` is its first random subterm.
`peel (f · x _)` takes the first subterm of that form instead. -/
elab "peel" p:(ppSpace colGt term)? : tactic => withMainContext do
  let some p := p | peelGoal fun d b => firstAtom d b false
  let p ← elabTerm p (← mkArrow (mkConst ``Draw) (← mkFreshTypeMVar))
  peelGoal fun d b => do
    let p ← instantiateMVars (p.beta #[d])
    let r ← IO.mkRef #[]
    b.forEach fun e => do
      if !e.hasLooseBVars && e.toHeadIndex == p.toHeadIndex && e.headNumArgs == p.headNumArgs then r.modify (·.push e)
    let some e ← (← r.get).findM? fun e => withReducibleAndInstances (isDefEq e p) | throwError "peel: {p} not found"
    return e

/-- Writes `Simple fun d => f (part d i)` as `Simple f`. -/
elab "simple_part" : tactic => liftMetaTactic fun g => withLocalDeclD `d (mkConst ``Draw) fun d => do
  let body ← openBody (← g.getType).cleanupAnnotations.appArg! d
  let some e := body.find? fun e => e.isAppOfArity ``part 2 && e.appFn!.appArg! == d | failure
  if e.hasLooseBVars || d.occurs (body.replace fun x => if x == e then some (mkConst ``True) else none) then failure
  let f ← mkLambdaFVars #[d] (body.replace fun x => if x == e then some d else none)
  let h ← g.withContext do mkFreshExprSyntheticOpaqueMVar (← mkAppM ``Simple #[f])
  g.assign (← mkAppM ``Simple.part #[h, e.appArg!])
  return [h.mvarId!]

elab "simple_peel" : tactic => do
  guard ((← getMainTarget).cleanupAnnotations.isAppOf ``Simple)
  peelGoal fun d b => do
    let e ← firstAtom d b true
    guard (e != b || e.isAppOf ``ite)
    return e

/-- Proves `Simple fun d => ..`, using hypotheses for the functions that are called. Leaves what it can't do. -/
macro "simple" : tactic => `(tactic| (intros; repeat' first
  | with_reducible exact Simple.const _
  | with_reducible exact Simple.randint _ _
  | (with_reducible apply_assumption -exfalso -symm only [*]) <;>
      first | assumption | range_omega
  | (simple_peel; first
      | with_reducible refine Simple.cases _ _ (fun _ => ?_) fun _ => ?_
      | refine Simple.bind ?_ fun _ => ?_) <;> beta_reduce
  | with_reducible refine Simple.sum fun _ _ => ?_
  | with_reducible refine Simple.prod fun _ _ => ?_
  | simple_part))

end Tactics

/-- The outer expectation of `F` is at most `b`. -/
def EL (F : Draw → ℝ) (b : ℝ) : Prop := ∃ G, Simple G ∧ (∀ d, F d ≤ G d) ∧ ∫ d, G d ∂law ≤ b

namespace EL
variable {F G : Draw → ℝ} {a b : ℝ}

theorem of_le (h : ∀ d, F d ≤ b) : EL F b := ⟨_, .const b, h, by simp⟩

theorem mono (h : EL F a) (hF : ∀ d, G d ≤ F d) (hb : a ≤ b) : EL G b :=
  let ⟨H, s, l, i⟩ := h; ⟨H, s, fun d => (hF d).trans (l d), i.trans hb⟩

theorem le (h : EL F a) (hb : a ≤ b) : EL F b := h.mono (fun _ => le_rfl) hb

theorem add (hF : EL F a) (hG : EL G b) : EL (fun d => F d + G d) (a + b) :=
  let ⟨_, s, l, i⟩ := hF; let ⟨_, s', l', i'⟩ := hG
  ⟨_, s.map₂ s' (· + ·), fun d => add_le_add (l d) (l' d),
    (integral_add s.integrable s'.integrable).trans_le (add_le_add i i')⟩

theorem const_mul (h : EL F b) (ha : 0 ≤ a) : EL (fun d => a * F d) (a * b) :=
  let ⟨_, s, l, i⟩ := h
  ⟨_, s.map (a * ·), fun d => by grw [← l d], by grw [integral_const_mul, i]⟩

theorem sum {s : Finset α} {F : α → Draw → ℝ} {b : α → ℝ} (h : ∀ i ∈ s, EL (F i) (b i)) :
    EL (fun d => ∑ i ∈ s, F i d) (∑ i ∈ s, b i) := by
  induction s using Finset.cons_induction with
  --> h : ∀ i ∈ ∅, EL (F i) (b i)  ⊢ EL (fun d => ∑ i ∈ ∅, F i d) (∑ i ∈ ∅, b i)
  | empty => exact of_le (by simp)
  --> i : α;  hi : i ∉ s;  ih : (∀ i ∈ s, EL (F i) (b i)) → EL (fun d => ∑ i ∈ s, F i d) (∑ i ∈ s, b i)
  --> h : ∀ i_1 ∈ cons i s hi, EL (F i_1) (b i_1)
  --> ⊢ EL (fun d => ∑ i ∈ cons i s hi, F i d) (∑ i ∈ cons i s hi, b i)
  | cons i s hi ih => simpa only [sum_cons] using (h i (by simp)).add (ih fun j hj => h j (by simp [hj]))

protected theorem part (h : EL F b) (i : ℕ) : EL (fun d => F (part d i)) b := by
  obtain ⟨G, s, l, h⟩ := h
  --> G : Draw → ℝ;  s : Simple G;  l : ∀ (d : Draw), F d ≤ G d;  h : ∫ (d : Draw), G d ∂law ≤ b
  refine ⟨_, s.part i, fun d => l _, ?_⟩
  --> ⊢ ∫ (d : Draw), G (part d i) ∂law ≤ b
  … (left out)

theorem integral_le (h : EL F b) (s : Simple F) : ∫ d, F d ∂law ≤ b :=
  let ⟨_, t, l, i⟩ := h; (integral_mono s.integrable t.integrable l).trans i

theorem ge (h : EL F b) (hF : ∀ d, a ≤ F d) : a ≤ b := by
  simpa using (h.mono hF le_rfl).integral_le (.const a)

theorem integral_mix (s : Simple F) (A B) :
    ∫ p, F (mix A B p.1 p.2) ∂law.prod law = ∫ d, F d ∂law := by
  rw [← integral_map (law_mix A B).measurable.aemeasurable
    (Measurable.aestronglyMeasurable fun t _ => s.meas t), (law_mix A B).map_eq]

/-- The majorant need not use more of the draw than the function does. -/
theorem right {A B} (h : EL F b) (hF : ∀ d e, F (mix A B d e) = F e) :
    ∃ G, Simple G ∧ (∀ d, F d ≤ G d) ∧ ∫ d, G d ∂law ≤ b ∧ ∀ d e, G (mix A B d e) = G e := by
  obtain ⟨G, s, l, h⟩ := h
  --> G : Draw → ℝ;  s : Simple G;  l : ∀ (d : Draw), F d ≤ G d;  h : ∫ (d : Draw), G d ∂law ≤ b
  have i := (law_mix A B).integrable_comp_of_integrable s.integrable
  --> i : Integrable (G ∘ fun p => mix A B p.1 p.2) (law.prod law)
  obtain ⟨c, hc⟩ := exists_le_integral i.integral_prod_left
  --> c : Draw
  --> hc : ∫ (y : Draw), (G ∘ fun p => mix A B p.1 p.2) (c, y) ∂law ≤ ∫ (a : Draw), ∫ (y : Draw), (G ∘ fun p => mix A B p.1 p.2) (a, y) ∂law ∂law
  rw [← integral_prod _ i] at hc
  --> hc : … ≤ ∫ (z : Draw × Draw), (G ∘ fun p => mix A B p.1 p.2) z ∂law.prod law
  exact ⟨fun e => G (mix A B c e), ⟨s.fin.subset (Set.range_comp_subset_range _ G),
    fun t => ((law_mix A B).measurable.comp measurable_prodMk_left) (s.meas t)⟩,
    fun e => hF c e ▸ l _, hc.trans ((integral_mix s A B).trans_le h), fun d e => congrArg G mix_mix⟩

theorem left {A B} (h : EL F b) (hF : ∀ d e, F (mix A B d e) = F d) :
    ∃ G, Simple G ∧ (∀ d, F d ≤ G d) ∧ ∫ d, G d ∂law ≤ b ∧ ∀ e d, G (mix A B d e) = G d := by
  simpa only [mix_swap] using h.right (A := (¬A ·)) (B := (¬B ·)) (by simp [mix_swap, hF])

theorem simple_mul (h : EL G b) (s : Simple F) (p : ∀ d, 0 ≤ F d) (i : Indep F G) :
    EL (fun d => F d * G d) ((∫ d, F d ∂law) * b) := by
  obtain ⟨A, B, i⟩ := i
  --> A B : ℕ → Prop;  i : ∀ (d e : Draw), F (mix A B d e) = F d ∧ G (mix A B d e) = G e
  obtain ⟨H, t, l, h, u⟩ := h.right fun d e => (i d e).2
  --> H : Draw → ℝ;  t : Simple H;  l : ∀ (d : Draw), G d ≤ H d;  h : ∫ (d : Draw), H d ∂law ≤ b
  --> u : ∀ (d e : Draw), H (mix A B d e) = H e
  refine ⟨_, s.map₂ t (· * ·), fun d => mul_le_mul_of_nonneg_left (l d) (p d), ?_⟩
  --> ⊢ ∫ (d : Draw), F d * H d ∂law ≤ (∫ (d : Draw), F d ∂law) * b
  rw [← integral_mix (s.map₂ t (· * ·)) A B]
  --> ⊢ ∫ (p : Draw × Draw), F (mix A B p.1 p.2) * H (mix A B p.1 p.2) ∂law.prod law ≤ (∫ (d : Draw), F d ∂law) * b
  simp only [i, u, integral_prod_mul]
  --> ⊢ (∫ (x : Draw), F x ∂law) * ∫ (y : Draw), H y ∂law ≤ (∫ (x : Draw), F x ∂law) * b
  exact mul_le_mul_of_nonneg_left h (integral_nonneg p)

theorem mul (hF : EL F a) (hG : EL G b) (pF : ∀ d, 0 ≤ F d) (pG : ∀ d, 0 ≤ G d)
    (i : Indep F G := by indep) : EL (fun d => F d * G d) (a * b) := by
  obtain ⟨A, B, i⟩ := i
  --> A B : ℕ → Prop;  i : ∀ (d e : Draw), F (mix A B d e) = F d ∧ G (mix A B d e) = G e
  obtain ⟨H, t, l, h, u⟩ := hF.left fun d e => (i d e).1
  --> H : Draw → ℝ;  t : Simple H;  l : ∀ (d : Draw), F d ≤ H d;  h : ∫ (d : Draw), H d ∂law ≤ a
  --> u : ∀ (e d : Draw), H (mix A B d e) = H d
  exact (hG.simple_mul t (fun d => (pF d).trans (l d)) ⟨A, B, fun d e => ⟨u e d, (i d e).2⟩⟩).mono
    (fun d => mul_le_mul_of_nonneg_right (l d) (pG d)) (mul_le_mul_of_nonneg_right h (hG.ge pG))

/-- Factor `i` may use the numbers and parts `j` with `own j = i`. -/
theorem prod {n : ℕ} {F : ℕ → Draw → ℝ} {b : ℕ → ℝ} (h : ∀ i < n, EL (F i) (b i))
    (p : ∀ i < n, ∀ d, 0 ≤ F i d) (own : ℕ → ℕ := fun j => j)
    (u : ∀ i < n, Uses (own · = i) (F i) := by indep) :
    EL (fun d => ∏ i ∈ range n, F i d) (∏ i ∈ range n, b i) := by
  induction n with
  --> h : ∀ i < 0, EL (F i) (b i);  p : ∀ i < 0, ∀ (d : Draw), 0 ≤ F i d
  --> u : ∀ i < 0, Uses (fun x => own x = i) (F i)
  --> ⊢ EL (fun d => ∏ i ∈ range 0, F i d) (∏ i ∈ range 0, b i)
  | zero => exact of_le (by simp)
  | succ n ih =>
    --> ih : (∀ i < n, EL (F i) (b i)) → (∀ i < n, ∀ (d : Draw), 0 ≤ F i d) → (∀ i < n, Uses (fun x => own x = i) (F i)) → EL (fun d => ∏ i ∈ range n, F i d) (∏ i ∈ range n, b i)
    --> h : ∀ i < n + 1, EL (F i) (b i);  p : ∀ i < n + 1, ∀ (d : Draw), 0 ≤ F i d
    --> u : ∀ i < n + 1, Uses (fun x => own x = i) (F i)
    --> ⊢ EL (fun d => ∏ i ∈ range (n + 1), F i d) (∏ i ∈ range (n + 1), b i)
    simp only [Nat.forall_lt_succ_right, prod_range_succ] at h p u ⊢
    --> h : (∀ m < n, EL (F m) (b m)) ∧ EL (F n) (b n)
    --> p : (∀ m < n, ∀ (d : Draw), 0 ≤ F m d) ∧ ∀ (d : Draw), 0 ≤ F n d
    --> u : (∀ m < n, Uses (fun x => own x = m) (F m)) ∧ Uses (fun x => own x = n) (F n)
    --> ⊢ EL (fun d => (∏ i ∈ range n, F i d) * F n d) ((∏ i ∈ range n, b i) * b n)
    refine (ih h.1 p.1 u.1).mul h.2 (fun d => prod_nonneg fun i hi => p.1 i (mem_range.1 hi) d) p.2
      (Uses.indep (A := (own · < n)) (fun d e => prod_congr rfl fun i hi => ?_) u.2 (by omega))
    --> d e : Draw;  i : ℕ;  hi : i ∈ range n
    --> ⊢ F i (mix (fun x => own x < n) (fun x => own x < n) d e) = F i d
    exact (u.1 i (mem_range.1 hi)).mono (by grind) d e

/-- The tower rule. -/
theorem bind {f : Draw → α} {g : α → Draw → ℝ} (V : α → ℝ) (hV : EL (fun d => V (f d)) b)
    (hg : ∀ d, EL (g (f d)) (V (f d))) (s : Simple f := by simple)
    (i : ∀ a, Indep f (g a) := by indep) : EL (Then f g) b := by
  classical
  have t (a) := s.map fun x => if x = a then (1 : ℝ) else 0
  --> t : ∀ (a : α), Simple fun d => if f d = a then 1 else 0
  refine (sum (s := s.fin.toFinset) fun a ha => simple_mul (G := g a) (b := V a) ?_ (t a)
    (fun _ => by positivity) ((i a).map (fun x => if x = a then 1 else 0) id)).mono (fun d => by simp [Then]) ?_
  --> a : α;  ha : a ∈ ⋯.toFinset  ⊢ EL (g a) (V a)
  · obtain ⟨d, rfl⟩ := s.fin.mem_toFinset.1 ha; /-> d : Draw;  ha : f d ∈ ⋯.toFinset  ⊢ EL (g (f d)) (V (f d)) -/ exact hg d
  --> ⊢ ∑ i ∈ ⋯.toFinset, (∫ (d : Draw), if f d = i then 1 else 0 ∂law) * V i ≤ b
  · simp only [← integral_mul_const]
    --> ⊢ ∑ x ∈ ⋯.toFinset, ∫ (a : Draw), (if f a = x then 1 else 0) * V x ∂law ≤ b
    rw [← integral_finsetSum _ fun a _ => (t a).integrable.mul_const _]
    --> ⊢ ∫ (a : Draw), ∑ i ∈ ⋯.toFinset, (if f a = i then 1 else 0) * V i ∂law ≤ b
    simpa using hV.integral_le (s.map V)

/-- Averaging over a `randint`. -/
theorem rand {j n : ℕ} {g : ℕ → Draw → ℝ} (V : ℕ → ℝ) (hn : 0 < n) (hg : ∀ k < n, EL (g k) (V k))
    (hV : ∑ k ∈ range n, V k ≤ n * b) (i : ∀ k, Indep (randint · j n) (g k) := by indep) :
    EL (Then (randint · j n) g) b := by
  have s := Simple.randint j n
  --> s : Simple fun x => randint x j n
  have (k) (hk : k ∈ range n) : EL (fun d => if randint d j n = k then V k else 0) (V k / n) := by
    refine ⟨_, s.map fun x => if x = k then V k else 0, fun _ => le_rfl, le_of_eq ?_⟩
    --> ⊢ ∫ (d : Draw), if randint d j n = k then V k else 0 ∂law = V k / ↑n
    simpa [Set.indicator_apply, law_randint j (mem_range.1 hk), div_eq_inv_mul] using
      integral_indicator_const (μ := law) (s := {d | randint d j n = k}) (V k) (s.meas {k})
  refine bind V ((sum this).mono (fun d => by simp [randint_lt d j hn]) ?_)
    (fun d => hg _ (randint_lt d j hn)) s i
  --> ⊢ ∑ i ∈ range n, V i / ↑n ≤ b
  rwa [← sum_div, div_le_iff₀' (by positivity)]

/-- A supermartingale along a recursion, such as a table that uses itself. `α` may hold the whole history.
Step `t` may use the numbers and parts `j` with `own j = t`. -/
theorem chain (n : ℕ) (x : Draw → ℕ → α) (x₀ : α) (next : ℕ → α → Draw → α) (V : ℕ → α → ℝ)
    (h₀ : ∀ d, x d 0 = x₀) (hx : ∀ d, ∀ t < n, x d (t + 1) = next t (x d t) d)
    (hV : ∀ d, ∀ t < n, EL (fun e => V (t + 1) (next t (x d t) e)) (V t (x d t)))
    (own : ℕ → ℕ := fun j => j) (s : ∀ t < n, ∀ a, Simple (next t a) := by simple)
    (u : ∀ t < n, ∀ a, Uses (own · = t) (next t a) := by indep) :
    EL (fun d => V n (x d n)) (V 0 x₀) := by
  suffices ∀ t ≤ n, Simple (x · t) ∧ Uses (own · < t) (x · t) ∧ EL (fun d => V t (x d t)) (V 0 x₀) from
    (this n le_rfl).2.2
  intro t ht
  --> t : ℕ;  ht : t ≤ n
  induction t with
  --> ht : 0 ≤ n
  --> ⊢ (Simple fun x_1 => x x_1 0) ∧ (Uses (fun x => own x < 0) fun x_1 => x x_1 0) ∧ EL (fun d => V 0 (x d 0)) (V 0 x₀)
  | zero => simp only [h₀]; /-> ⊢ (Simple fun x => x₀) ∧ (Uses (fun x => own x < 0) fun x => x₀) ∧ EL (fun d => V 0 x₀) (V 0 x₀) -/ exact ⟨.const _, fun _ _ => rfl, of_le fun _ => le_rfl⟩
  | succ t ih =>
    --> ih : t ≤ n → (Simple fun x_1 => x x_1 t) ∧ (Uses (fun x => own x < t) fun x_1 => x x_1 t) ∧ EL (fun d => V t (x d t)) (V 0 x₀)
    --> ht : t + 1 ≤ n
    --> ⊢ (Simple fun x_1 => x x_1 (t + 1)) ∧ (Uses (fun x => own x < t + 1) fun x_1 => x x_1 (t + 1)) ∧ EL (fun d => V (t + 1) (x d (t + 1))) (V 0 x₀)
    obtain ⟨a, b, c⟩ := ih (by omega)
    --> a : Simple fun x_1 => x x_1 t;  b : Uses (fun x => own x < t) fun x_1 => x x_1 t
    --> c : EL (fun d => V t (x d t)) (V 0 x₀)
    simp only [hx _ t ht]
    --> ⊢ (Simple fun x_1 => next t (x x_1 t) x_1) ∧ (Uses (fun x => own x < t + 1) fun x_1 => next t (x x_1 t) x_1) ∧ EL (fun d => V (t + 1) (next t (x d t) d)) (V 0 x₀)
    refine ⟨a.bind (s t ht), fun d e => ?_, bind (g := fun a e => V (t + 1) (next t a e)) (V t) c
      (hV · t ht) a fun a => b.indep ((u t ht a).map _) (by omega)⟩
    --> d e : Draw
    --> ⊢ (fun x_1 => next t (x x_1 t) x_1) (mix (fun x => own x < t + 1) (fun x => own x < t + 1) d e) = (fun x_1 => next t (x x_1 t) x_1) d
    exact ((u t ht _).mono (by omega) d e).trans (congrArg (next t · d) (b.mono (by omega) d e))

end EL
end Prob

end

section -- Prob.Basic


/-! Probabilities, estimates and hit counts. See docs/PROB.md. -/

namespace Prob
open Chance MeasureTheory Finset Real

variable {α : Type} {F G C D : Draw → ℝ} {A B : Draw → Prop} {N M : Draw → ℕ} {a b c p q X Y z : ℝ} {j n : ℕ}

/-- The inner expectation of `F` is at least `b`. -/
def EG (F : Draw → ℝ) (b : ℝ) : Prop := EL (fun d => -F d) (-b)

theorem EL.sub (h : EL F b) (a : ℝ) : EG (fun d => a - F d) (a - b) :=
  (h.add (.of_le fun _ => le_refl (-a))).mono (fun _ => by linarith) (by linarith)

namespace EG

theorem sub (h : EG F b) (a : ℝ) : EL (fun d => a - F d) (a - b) := (EL.of_le fun _ => le_refl a).add h

theorem of_le (h : ∀ d, b ≤ F d) : EG F b := EL.of_le fun d => neg_le_neg (h d)

theorem mono (h : EG F a) (hF : ∀ d, F d ≤ G d) (hb : b ≤ a) : EG G b :=
  EL.mono h (fun d => neg_le_neg (hF d)) (neg_le_neg hb)

theorem le (h : EG F a) (hb : b ≤ a) : EG F b := h.mono (fun _ => le_rfl) hb

theorem ge (h : EG F b) (hF : ∀ d, F d ≤ a) : b ≤ a := neg_le_neg_iff.1 (EL.ge h fun d => neg_le_neg (hF d))

theorem add (hF : EG F a) (hG : EG G b) : EG (fun d => F d + G d) (a + b) := by
  simpa only [EG, neg_add] using EL.add hF hG

theorem const_mul (h : EG F b) (ha : 0 ≤ a) : EG (fun d => a * F d) (a * b) := by
  simpa only [EG, mul_neg] using EL.const_mul h ha

theorem sum {s : Finset α} {F : α → Draw → ℝ} {b : α → ℝ} (h : ∀ i ∈ s, EG (F i) (b i)) :
    EG (fun d => ∑ i ∈ s, F i d) (∑ i ∈ s, b i) := by
  simpa only [EG, sum_neg_distrib] using EL.sum h

protected theorem part (h : EG F b) (i : ℕ) : EG (fun d => F (part d i)) b := EL.part h i

theorem mul (hF : EG F a) (hG : EG G b) (pF : ∀ d, 0 ≤ F d) (pG : ∀ d, 0 ≤ G d) (hb : 0 ≤ b)
    (i : Indep F G := by indep) : EG (fun d => F d * G d) (a * b) := by
  obtain ⟨A, B, i⟩ := i
  --> A B : ℕ → Prop;  i : ∀ (d e : Draw), F (mix A B d e) = F d ∧ G (mix A B d e) = G e
  obtain ⟨H, t, l, h, u⟩ := EL.left hF fun d e => congrArg _ (i d e).1
  --> H : Draw → ℝ;  t : Simple H;  l : ∀ (d : Draw), -F d ≤ H d;  h : ∫ (d : Draw), H d ∂law ≤ -a
  --> u : ∀ (e d : Draw), H (mix A B d e) = H d
  have s := t.map fun x => max (-x) 0
  --> s : Simple fun d => max (-H d) 0
  refine (EL.simple_mul hG s (by simp) ⟨A, B, by simp [u, i]⟩).mono (fun d => ?_) ?_
  --> d : Draw  ⊢ -(fun d => F d * G d) d ≤ max (-H d) 0 * -G d
  · nlinarith [pG d, max_le (neg_le.1 (l d)) (pF d)]
  --> ⊢ (∫ (d : Draw), max (-H d) 0 ∂law) * -b ≤ -(a * b)
  · have := integral_mono (t.map (-·)).integrable s.integrable fun d => le_max_left _ _
    --> this : ∫ (x : Draw), -H x ∂law ≤ ∫ (x : Draw), max (-H x) 0 ∂law
    rw [integral_neg] at this
    --> this : -∫ (a : Draw), H a ∂law ≤ ∫ (x : Draw), max (-H x) 0 ∂law
    nlinarith

theorem bind {f : Draw → α} {g : α → Draw → ℝ} (V : α → ℝ) (hV : EG (fun d => V (f d)) b)
    (hg : ∀ d, EG (g (f d)) (V (f d))) (s : Simple f := by simple)
    (i : ∀ a, Indep f (g a) := by indep) : EG (Then f g) b :=
  EL.bind (g := fun a d => -g a d) (-V ·) hV hg s fun a => (i a).map id _

theorem rand {g : ℕ → Draw → ℝ} (V : ℕ → ℝ) (hn : 0 < n) (hg : ∀ k < n, EG (g k) (V k))
    (hV : n * b ≤ ∑ k ∈ range n, V k) (i : ∀ k, Indep (randint · j n) (g k) := by indep) :
    EG (Then (randint · j n) g) b :=
  EL.rand (g := fun a d => -g a d) (-V ·) hn hg (by simpa) fun a => (i a).map id _

theorem chain (n : ℕ) (x : Draw → ℕ → α) (x₀ : α) (next : ℕ → α → Draw → α) (V : ℕ → α → ℝ)
    (h₀ : ∀ d, x d 0 = x₀) (hx : ∀ d, ∀ t < n, x d (t + 1) = next t (x d t) d)
    (hV : ∀ d, ∀ t < n, EG (fun e => V (t + 1) (next t (x d t) e)) (V t (x d t)))
    (own : ℕ → ℕ := fun j => j) (s : ∀ t < n, ∀ a, Simple (next t a) := by simple)
    (u : ∀ t < n, ∀ a, Uses (own · = t) (next t a) := by indep) :
    EG (fun d => V n (x d n)) (V 0 x₀) :=
  EL.chain n x x₀ next (-V · ·) h₀ hx hV own s u

end EG

open Classical in
noncomputable def ind (P : Prop) : ℝ := if P then 1 else 0

theorem ind_eq (P : Prop) [Decidable P] : ind P = if P then 1 else 0 := by unfold ind; congr
@[simp] theorem ind_true : ind True = 1 := if_pos trivial
@[simp] theorem ind_false : ind False = 0 := if_neg id
@[simp] theorem ind_nonneg (P) : 0 ≤ ind P := by by_cases h : P <;> simp [h]
@[simp] theorem ind_le_one (P) : ind P ≤ 1 := by by_cases h : P <;> simp [h]
theorem ind_mono {P Q : Prop} (H : P → Q) : ind P ≤ ind Q := by by_cases h : P <;> simp [h, H]
theorem ind_not (P) : ind (¬P) = 1 - ind P := by by_cases h : P <;> simp [h]
theorem ind_and (P Q) : ind (P ∧ Q) = ind P * ind Q := by by_cases h : P <;> simp [h]

/-- `A` has probability at most `p`. -/
def PL (A : Draw → Prop) (p : ℝ) : Prop := EL (fun d => ind (A d)) p

/-- `A` has probability at least `p`. -/
def PG (A : Draw → Prop) (p : ℝ) : Prop := EG (fun d => ind (A d)) p

theorem EL.markov (h : EL F b) (p : ∀ d, 0 ≤ F d) (hA : ∀ d, A d → 1 ≤ F d) : PL A b :=
  h.mono (fun d => by by_cases a : A d <;> simp [a, p, hA]) le_rfl

/-- Importance sampling: `x` takes each value `y ∈ s` with probability at least `p y`. -/
theorem EG.of_values (x : Draw → α) (s : Finset α) (p f : α → ℝ) (h : ∀ y ∈ s, PG (x · = y) (p y))
    (hf : ∀ y ∈ s, 0 ≤ f y) (pF : ∀ d, 0 ≤ F d) (hF : ∀ d, x d ∈ s → f (x d) ≤ F d) :
    EG F (∑ y ∈ s, f y * p y) :=
  (EG.sum fun y hy => EG.const_mul (h y hy) (hf y hy)).mono (fun d => by classical simp [ind_eq]; grind) le_rfl

namespace PL

theorem one (h : 1 ≤ p) : PL A p := EL.of_le fun _ => (ind_le_one _).trans h

theorem of_not (h : ∀ d, ¬A d) (hp : 0 ≤ p) : PL A p := EL.of_le (by simp [h, hp])

theorem mono (h : PL A p) (H : ∀ d, B d → A d) (hp : p ≤ q) : PL B q :=
  EL.mono h (fun d => ind_mono (H d)) hp

protected theorem not (h : PL A p) : PG (¬A ·) (1 - p) := by simpa only [PG, ind_not] using EL.sub h 1

protected theorem part (h : PL A p) (i : ℕ) : PL (fun d => A (part d i)) p := EL.part h i

protected theorem or (h : PL A p) (h' : PL B q) : PL (fun d => A d ∨ B d) (p + q) :=
  (EL.add h h').mono (fun d => by by_cases a : A d <;> simp [a]) le_rfl

theorem any {s : Finset α} {A : α → Draw → Prop} {p : α → ℝ} (h : ∀ i ∈ s, PL (A i) (p i)) :
    PL (fun d => ∃ i ∈ s, A i d) (∑ i ∈ s, p i) :=
  (EL.sum h).markov (fun _ => sum_nonneg (by simp)) fun d ⟨i, hi, e⟩ =>
    (single_le_sum (fun i _ => ind_nonneg (A i d)) hi).trans' (if_pos e).ge

protected theorem and (h : PL A p) (h' : PL B q) (i : Indep A B := by indep) : PL (fun d => A d ∧ B d) (p * q) := by
  simpa only [PL, ind_and] using EL.mul h h' (by simp) (by simp) (i.map _ _)

theorem all {A : ℕ → Draw → Prop} {p : ℕ → ℝ} (h : ∀ i < n, PL (A i) (p i)) (own : ℕ → ℕ := fun j => j)
    (u : ∀ i < n, Uses (own · = i) (A i) := by indep) : PL (fun d => ∀ i < n, A i d) (∏ i ∈ range n, p i) :=
  (EL.prod h (by simp) own fun i hi => (u i hi).map _).markov (fun _ => prod_nonneg (by simp))
    fun d e => (prod_eq_one fun i hi => if_pos (e i (mem_range.1 hi))).ge

theorem bind {f : Draw → α} {g : α → Draw → Prop} (V : α → ℝ) (hV : EL (fun d => V (f d)) b)
    (hg : ∀ d, PL (g (f d)) (V (f d))) (s : Simple f := by simple)
    (i : ∀ a, Indep f (g a) := by indep) : PL (Then f g) b :=
  EL.bind (g := fun a d => ind (g a d)) V hV hg s fun a => (i a).map id _

theorem rand {g : ℕ → Draw → Prop} (V : ℕ → ℝ) (hn : 0 < n) (hg : ∀ k < n, PL (g k) (V k))
    (hV : ∑ k ∈ range n, V k ≤ n * b) (i : ∀ k, Indep (randint · j n) (g k) := by indep) :
    PL (Then (randint · j n) g) b :=
  EL.rand (g := fun a d => ind (g a d)) V hn hg hV fun a => (i a).map id _

theorem real_le (h : PL A p) : law.real {d | A d} ≤ p := by
  obtain ⟨G, s, l, h⟩ := h
  --> G : Draw → ℝ;  s : Simple G;  l : ∀ (d : Draw), (fun d => ind (A d)) d ≤ G d
  --> h : ∫ (d : Draw), G d ∂law ≤ p
  have := mul_meas_ge_le_integral_of_nonneg (.of_forall fun d => (ind_nonneg _).trans (l d)) s.integrable 1
  --> this : 1 * law.real {x | 1 ≤ G x} ≤ ∫ (x : Draw), G x ∂law
  grw [← h, ← this, one_mul]
  --> ⊢ law.real {d | A d} ≤ law.real {x | 1 ≤ G x}
  exact measureReal_mono fun d (a : A d) => by simpa [a] using l d

end PL

namespace PG

theorem zero (h : p ≤ 0) : PG A p := EG.of_le fun _ => h.trans (ind_nonneg _)

theorem of_all (h : ∀ d, A d) (hp : p ≤ 1) : PG A p := EG.of_le (by simp [h, hp])

theorem mono (h : PG A p) (H : ∀ d, A d → B d) (hp : q ≤ p) : PG B q :=
  EG.mono h (fun d => ind_mono (H d)) hp

theorem le (h : PG A p) (hp : q ≤ p) : PG A q := EG.le h hp

protected theorem not (h : PG A p) : PL (¬A ·) (1 - p) := by simpa only [PL, ind_not] using EG.sub h 1

protected theorem part (h : PG A p) (i : ℕ) : PG (fun d => A (part d i)) p := EG.part h i

protected theorem and (h : PG A p) (h' : PG B q) (hq : 0 ≤ q) (i : Indep A B := by indep) :
    PG (fun d => A d ∧ B d) (p * q) := by
  simpa only [PG, ind_and] using EG.mul h h' (by simp) (by simp) hq (i.map _ _)

theorem all {A : ℕ → Draw → Prop} {p : ℕ → ℝ} (h : ∀ i < n, PG (A i) (p i)) (hp : ∀ i < n, 0 ≤ p i)
    (own : ℕ → ℕ := fun j => j) (u : ∀ i < n, Uses (own · = i) (A i) := by indep) :
    PG (fun d => ∀ i < n, A i d) (∏ i ∈ range n, p i) := by
  induction n with
  --> h : ∀ i < 0, PG (A i) (p i);  hp : ∀ i < 0, 0 ≤ p i;  u : ∀ i < 0, Uses (fun x => own x = i) (A i)
  --> ⊢ PG (fun d => ∀ i < 0, A i d) (∏ i ∈ range 0, p i)
  | zero => exact of_all (by simp) (by simp)
  | succ n ih =>
    --> ih : (∀ i < n, PG (A i) (p i)) → (∀ i < n, 0 ≤ p i) → (∀ i < n, Uses (fun x => own x = i) (A i)) → PG (fun d => ∀ i < n, A i d) (∏ i ∈ range n, p i)
    --> h : ∀ i < n + 1, PG (A i) (p i);  hp : ∀ i < n + 1, 0 ≤ p i
    --> u : ∀ i < n + 1, Uses (fun x => own x = i) (A i)
    --> ⊢ PG (fun d => ∀ i < n + 1, A i d) (∏ i ∈ range (n + 1), p i)
    simp only [Nat.forall_lt_succ_right, prod_range_succ] at h hp u ⊢
    --> h : (∀ m < n, PG (A m) (p m)) ∧ PG (A n) (p n);  hp : (∀ m < n, 0 ≤ p m) ∧ 0 ≤ p n
    --> u : (∀ m < n, Uses (fun x => own x = m) (A m)) ∧ Uses (fun x => own x = n) (A n)
    --> ⊢ PG (fun d => (∀ m < n, A m d) ∧ A n d) ((∏ i ∈ range n, p i) * p n)
    exact (ih h.1 hp.1 u.1).and h.2 hp.2 (Uses.indep (A := (own · < n)) (fun d e => propext <|
      forall₂_congr fun i hi => ((u.1 i hi).mono (by omega) d e).to_iff) u.2 (by omega))

theorem rand {g : ℕ → Draw → Prop} (V : ℕ → ℝ) (hn : 0 < n) (hg : ∀ k < n, PG (g k) (V k))
    (hV : n * b ≤ ∑ k ∈ range n, V k) (i : ∀ k, Indep (randint · j n) (g k) := by indep) :
    PG (Then (randint · j n) g) b :=
  EG.rand (g := fun a d => ind (g a d)) V hn hg hV fun a => (i a).map id _

theorem rand_mem (j : ℕ) {s : Finset ℕ} (h : s ⊆ range n) : PG (randint · j n ∈ s) (s.card / n) := by
  rcases n.eq_zero_or_pos with rfl | hn
  --> h : s ⊆ range 0  ⊢ PG (fun x => randint x j 0 ∈ s) (↑(#s) / ↑0)
  · exact zero (by simp)
  --> hn : n > 0
  peel
  --> ⊢ PG (Then (fun d => randint d j n) fun a d => a ∈ s) (↑(#s) / ↑n)
  refine rand (fun k => ind (k ∈ s)) hn (fun _ _ => EG.of_le fun _ => le_rfl) ?_
  --> ⊢ ↑n * (↑(#s) / ↑n) ≤ ∑ k ∈ range n, ind (k ∈ s)
  simp [ind_eq, inter_eq_right.2 h, mul_div_cancel₀, hn.ne']

end PG

/-- `C` is a signed estimate of `X`, in units of τ. -/
def Bet (X : ℝ) (C : Draw → ℝ) : Prop := EL (fun d => exp (-C d)) (exp (-X))

/-- `-log (1 - x) ≤ x + k x²`. -/
theorem exp_le_one_sub {x k : ℝ} (hk : 1 ≤ 2 * k) (hx : 1 ≤ 2 * k * (1 - x)) :
    exp (-(x + k * x ^ 2)) ≤ 1 - x := by
  have d (t) : HasDerivAt (fun t => exp (t * x + k * (t * x) ^ 2) * (1 - t * x))
      (exp (t * x + k * (t * x) ^ 2) * x ^ 2 * t * (2 * k * (1 - t * x) - 1)) t := by
    have i := hasDerivAt_mul_const (x := t) x
    --> i : HasDerivAt (fun x_1 => x_1 * x) x t
    exact ((i.fun_add ((i.fun_pow 2).const_mul k)).exp.fun_mul (i.const_sub 1)).congr_deriv (by ring)
  obtain ⟨t, ⟨t0, t1⟩, h⟩ := exists_hasDerivAt_eq_slope _ _ zero_lt_one
    (fun t _ => (d t).continuousAt.continuousWithinAt) fun t _ => d t
  --> t : ℝ
  --> h : rexp (t * x + k * (t * x) ^ 2) * x ^ 2 * t * (2 * k * (1 - t * x) - 1) = (rexp (1 * x + k * (1 * x) ^ 2) * (1 - 1 * x) - rexp (0 * x + k * (0 * x) ^ 2) * (1 - 0 * x)) / (1 - 0)
  --> t0 : 0 < t;  t1 : t < 1
  have : 0 ≤ 2 * k * (1 - t * x) - 1 := by nlinarith
  rw [exp_neg, inv_le_iff_one_le_mul₀' (exp_pos _)]
  --> ⊢ 1 ≤ rexp (x + k * x ^ 2) * (1 - x)
  simpa using le_of_le_of_eq (a := 0) (by positivity) h

namespace Bet

theorem of_le (h : ∀ d, X ≤ C d) : Bet X C := EL.of_le (by simpa)

theorem mono (h : Bet X C) (hC : ∀ d, C d ≤ D d) (hX : Y ≤ X) : Bet Y D := EL.mono h (by simpa) (by simpa)

/-- The betting rule: a sample `F` with mean at least `X` is charged `-log (1 - F)`. -/
theorem of_mean (h : EG F X) (hC : ∀ d, exp (-C d) ≤ 1 - F d) : Bet X C :=
  (h.sub 1).mono hC (one_sub_le_exp_neg X)

protected theorem part (h : Bet X C) (i : ℕ) : Bet X fun d => C (part d i) := EL.part h i

theorem add (h : Bet X C) (h' : Bet Y D) (i : Indep C D := by indep) : Bet (X + Y) fun d => C d + D d := by
  simpa only [Bet, neg_add, exp_add] using
    EL.mul h h' (fun _ => exp_nonneg _) (fun _ => exp_nonneg _) (i.map (exp <| -·) (exp <| -·))

theorem const_add (h : Bet X C) (a : ℝ) : Bet (a + X) fun d => a + C d := by
  simpa only [Bet, neg_add, exp_add] using EL.const_mul h (exp_nonneg _)

theorem sum {X : ℕ → ℝ} {C : ℕ → Draw → ℝ} (h : ∀ i < n, Bet (X i) (C i)) (own : ℕ → ℕ := fun j => j)
    (u : ∀ i < n, Uses (own · = i) (C i) := by indep) : Bet (∑ i ∈ range n, X i) fun d => ∑ i ∈ range n, C i d := by
  simpa only [Bet, ← sum_neg_distrib, exp_sum] using
    EL.prod h (fun _ _ _ => exp_nonneg _) own fun i hi => (u i hi).map (exp <| -·)

theorem rand {g : ℕ → Draw → ℝ} (hn : 0 < n) (hg : ∀ k < n, Bet X (g k))
    (i : ∀ k, Indep (randint · j n) (g k) := by indep) : Bet X (Then (randint · j n) g) :=
  EL.rand (g := fun k d => exp (-g k d)) _ hn hg (by simp) fun k => (i k).map id (exp <| -·)

theorem tail (h : Bet X C) (c : ℝ) : PL (C · ≤ c) (exp (c - X)) :=
  (EL.le (h.const_add (-c)) (by simp [add_comm])).markov (fun _ => exp_nonneg _) (by simp)

/-- Ville's inequality, which covers every stopping rule. -/
theorem ville {X : ℕ → ℝ} {C : ℕ → Draw → ℝ} (h : ∀ i < n, Bet (X i) (C i)) (L : ℝ) :
    PL (fun d => ∃ t ≤ n, L ≤ ∑ i ∈ range t, (X i - C i (part d i))) (exp (-L)) := by
  suffices ∀ m, PL (fun d => ∃ t ≤ n, 1 ≤ exp (-L) * ∏ i ∈ range t, exp (X i - C i (part d (m + i)))) (exp (-L)) by
    --> this : ∀ (m : ℕ), PL (fun d => ∃ t ≤ n, 1 ≤ rexp (-L) * ∏ i ∈ range t, rexp (X i - C i (part d (m + i)))) (rexp (-L))
    simpa only [← exp_sum, ← exp_add, one_le_exp_iff, zero_add, le_neg_add_iff_le] using this 0
  have hc := exp_nonneg (-L)
  --> hc : 0 ≤ rexp (-L)
  generalize exp (-L) = c at *
  --> c : ℝ;  hc : 0 ≤ c
  --> ⊢ ∀ (m : ℕ), PL (fun d => ∃ t ≤ n, 1 ≤ c * ∏ i ∈ range t, rexp (X i - C i (part d (m + i)))) c
  induction n generalizing X C c with
  --> h : ∀ i < 0, Bet (X i) (C i)
  --> ⊢ ∀ (m : ℕ), PL (fun d => ∃ t ≤ 0, 1 ≤ c * ∏ i ∈ range t, rexp (X i - C i (part d (m + i)))) c
  | zero => exact fun m => (le_or_gt 1 c).elim .one fun l => .of_not (by simpa) hc
  | succ n ih =>
    --> ih : ∀ {X : ℕ → ℝ} {C : ℕ → Draw → ℝ}, (∀ i < n, Bet (X i) (C i)) → ∀ (c : ℝ), 0 ≤ c → ∀ (m : ℕ), PL (fun d => ∃ t ≤ n, 1 ≤ c * ∏ i ∈ range t, rexp (X i - C i (part d (m + i)))) c
    --> h : ∀ i < n + 1, Bet (X i) (C i)
    --> ⊢ ∀ (m : ℕ), PL (fun d => ∃ t ≤ n + 1, 1 ≤ c * ∏ i ∈ range t, rexp (X i - C i (part d (m + i)))) c
    refine fun m => (le_or_gt 1 c).elim .one fun l => ?_
    --> m : ℕ;  l : c < 1
    rw [Nat.forall_lt_succ_left] at h
    --> h : Bet (X 0) (C 0) ∧ ∀ m < n, Bet (X (m + 1)) (C (m + 1))
    obtain ⟨G, s, g, i⟩ := EL.const_mul (h.1.const_add (-X 0)) hc
    --> G : Draw → ℝ;  s : Simple G
    --> g : ∀ (d : Draw), (fun d => c * rexp (-(fun d => -X 0 + C 0 d) d)) d ≤ G d
    --> i : ∫ (d : Draw), G d ∂law ≤ c * rexp (-(-X 0 + X 0))
    refine (PL.bind (f := fun d => G (part d m)) (g := fun c d => ∃ t ≤ n, 1 ≤ c * ∏ i ∈ range t,
      exp (X (i + 1) - C (i + 1) (part d (m + 1 + i)))) id (EL.part ⟨G, s, fun _ => le_rfl, i⟩ m)
      fun d => ih h.2 _ (le_trans (by positivity) (g _)) _).mono ?_ (by simp)
    --> ⊢ ∀ (d : Draw), (∃ t ≤ n + 1, …) → Then (fun d => G (part d m)) (fun c d => ∃ t ≤ n, 1 ≤ c * ∏ i ∈ range t, rexp (X (i + 1) - C (i + 1) (part d (m + 1 + i)))) d
    rintro d ⟨_ | t, ht, H⟩
    --> d : Draw;  ht : 0 ≤ n + 1;  H : 1 ≤ c * ∏ i ∈ range 0, rexp (X i - C i (part d (m + i)))
    · simp at H; /-> H : 1 ≤ c -/ linarith
    --> d : Draw;  t : ℕ;  ht : t + 1 ≤ n + 1
    --> H : 1 ≤ c * ∏ i ∈ range (t + 1), rexp (X i - C i (part d (m + i)))
    refine ⟨t, by omega, H.trans ?_⟩
    --> ⊢ c * ∏ i ∈ range (t + 1), rexp (X i - C i (part d (m + i))) ≤ (fun d => G (part d m)) d * …
    beta_reduce at g ⊢
    --> g : ∀ (d : Draw), c * rexp (-(-X 0 + C 0 d)) ≤ G d  ⊢ … ≤ G (part d m) * …
    grw [← g, prod_range_succ', mul_assoc, mul_comm (exp _)]
    --> ⊢ c * ((∏ k ∈ range t, rexp (X (k + 1) - C (k + 1) (part d (m + (k + 1))))) * rexp (X 0 - C 0 (part d (m + 0)))) ≤ c * ((∏ i ∈ range t, …) * rexp (-(-X 0 + C 0 (part d m))))
    simp [add_assoc, add_comm 1, neg_add_eq_sub]

/-- A sequential test that accepts, after at least `m` batches, once their mean is at most `thr`. -/
theorem test (h : Bet X C) (m thr : ℝ) (hm : 0 ≤ m) (n : ℕ) :
    PL (fun d => ∃ t ≤ n, m ≤ t ∧ ∑ i ∈ range t, C (part d i) ≤ t * thr) (exp (-(m * (X - thr)))) := by
  rcases le_total X thr with l | l
  --> l : X ≤ thr
  · exact .one (one_le_exp (by nlinarith))
  --> l : thr ≤ X
  refine (ville (n := n) (fun _ _ => h) _).mono (fun d ⟨t, ht, a, b⟩ => ⟨t, ht, ?_⟩) le_rfl
  --> d : Draw;  x✝ : ∃ t ≤ n, m ≤ ↑t ∧ ∑ i ∈ range t, C (part d i) ≤ ↑t * thr;  t : ℕ;  ht : t ≤ n
  --> a : m ≤ ↑t;  b : ∑ i ∈ range t, C (part d i) ≤ ↑t * thr
  --> ⊢ m * (X - thr) ≤ ∑ i ∈ range t, (X - C (part d i))
  simp; /-> ⊢ m * (X - thr) ≤ ↑t * X - ∑ x ∈ range t, C (part d x) -/ nlinarith

end Bet

theorem PL.final {P : Draw → Prop} (h : PL A (exp (c - X))) (pass : (1 : ℝ) / 10 ^ 9 < law.real {d | P d})
    (hP : ∀ d, P d → A d) : X ≤ c + 20.724 := by
  have := (log_lt_iff_lt_exp (by norm_num)).2 (pass.trans_le (h.mono hP le_rfl).real_le)
  --> this : log (1 / 10 ^ 9) < c - X
  rw [show (1 : ℝ) / 10 ^ 9 = (1 + 0.024) ^ 3 / 2 ^ 30 by norm_num, log_div (by norm_num) (by norm_num),
    log_pow, log_pow] at this
  --> this : ↑3 * log (1 + 24e-3) - ↑30 * log 2 < c - X
  have l := le_log_one_add_of_nonneg (x := 0.024) (by norm_num)
  --> l : 2 * 24e-3 / (24e-3 + 2) ≤ log (1 + 24e-3)
  norm_num at this l
  --> this : 3 * log (128 / 125) - 30 * log 2 < c - X;  l : 6 / 253 ≤ log (128 / 125)
  linarith [log_two_lt_d9]

theorem Bet.final {P : Draw → Prop} (h : Bet X C) (pass : (1 : ℝ) / 10 ^ 9 < law.real {d | P d})
    (hP : ∀ d, P d → C d ≤ c) : X ≤ c + 20.724 := (h.tail c).final pass hP

noncomputable def disc (c : ℝ) : ℝ := if c < 1000 then exp (-c) else 0

theorem disc_nonneg (c) : 0 ≤ disc c := by unfold disc; /-> ⊢ 0 ≤ if c < 1000 then rexp (-c) else 0 -/ positivity
theorem disc_le (c) : disc c ≤ exp (-c) := by unfold disc; /-> ⊢ (if c < 1000 then rexp (-c) else 0) ≤ rexp (-c) -/ split_ifs <;> simp [exp_nonneg]
theorem disc_anti (h : a ≤ b) : disc b ≤ disc a := by
  unfold disc; /-> ⊢ (if b < 1000 then rexp (-b) else 0) ≤ if a < 1000 then rexp (-a) else 0 -/ split_ifs <;> first | linarith | simp [exp_nonneg, h]
theorem disc_add (ha : 0 ≤ a) (hb : 0 ≤ b) : disc (a + b) ≤ disc a * disc b := by
  unfold disc; rw [neg_add, exp_add]; /-> ⊢ (if a + b < 1000 then rexp (-a) * rexp (-b) else 0) ≤ (if a < 1000 then rexp (-a) else 0) * if b < 1000 then rexp (-b) else 0 -/ split_ifs <;> first | linarith | positivity

/-- `C` is a nonnegative estimate of `X`, in units of τ. A charge of 1000 counts as infinite. -/
def Est (X : ℝ) (C : Draw → ℝ) : Prop := (∀ d, 0 ≤ C d) ∧ EL (fun d => disc (C d)) (exp (-X))

theorem Bet.est (h : Bet X C) (hC : ∀ d, 0 ≤ C d) : Est X C := ⟨hC, EL.mono h (fun _ => disc_le _) le_rfl⟩

namespace Est

theorem of_le (hC : ∀ d, 0 ≤ C d) (h : ∀ d, X ≤ C d) : Est X C := (Bet.of_le h).est hC

theorem mono (h : Est X C) (hC : ∀ d, C d ≤ D d) (hX : Y ≤ X) : Est Y D :=
  ⟨fun d => (h.1 d).trans (hC d), h.2.mono (fun d => disc_anti (hC d)) (by simpa)⟩

theorem le (h : Est X C) (hX : Y ≤ X) : Est Y C := h.mono (fun _ => le_rfl) hX

theorem of_mean (h : EG F X) (hC : ∀ d, 0 ≤ C d) (hF : ∀ d, disc (C d) ≤ 1 - F d) : Est X C :=
  ⟨hC, (h.sub 1).mono hF (one_sub_le_exp_neg X)⟩

/-- A fraction `F` of a hit is charged the same fraction of `a`. -/
theorem of_frac (h : EG F X) (hF : ∀ d, 0 ≤ F d ∧ F d ≤ 1) (ha : 0 ≤ a) :
    Est ((1 - exp (-a)) * X) fun d => a * F d := by
  refine of_mean (h.const_mul (by simpa)) (fun d => mul_nonneg ha (hF d).1) fun d => (disc_le _).trans ?_
  --> d : Draw  ⊢ rexp (-(a * F d)) ≤ 1 - (1 - rexp (-a)) * F d
  have := convexOn_exp.2 (Set.mem_univ (-a)) (Set.mem_univ 0) (hF d).1 (sub_nonneg.2 (hF d).2) (by simp)
  --> this : rexp (F d • -a + (1 - F d) • 0) ≤ F d • rexp (-a) + (1 - F d) • rexp 0
  simp [mul_comm] at this; /-> this : rexp (-(a * F d)) ≤ F d * rexp (-a) + (1 - F d) -/ linarith

theorem of_test (h : PL (C · < 1000) (exp (-X))) (hC : ∀ d, 0 ≤ C d) : Est X C :=
  ⟨hC, EL.mono h (fun d => by simp only [disc, ind_eq]; split_ifs <;> simp [hC]) le_rfl⟩

theorem fail (h : ∀ d, 1000 ≤ C d) : Est X C :=
  of_test (.of_not (by simpa) (exp_nonneg _)) fun d => by linarith [h d]

protected theorem part (h : Est X C) (i : ℕ) : Est X fun d => C (part d i) := ⟨fun _ => h.1 _, h.2.part i⟩

theorem add (h : Est X C) (h' : Est Y D) (i : Indep C D := by indep) : Est (X + Y) fun d => C d + D d :=
  ⟨fun d => add_nonneg (h.1 d) (h'.1 d), (h.2.mul h'.2 (fun _ => disc_nonneg _) (fun _ => disc_nonneg _)
    (i.map _ _)).mono (fun d => disc_add (h.1 d) (h'.1 d)) (by rw [neg_add, exp_add])⟩

theorem sum {X : ℕ → ℝ} {C : ℕ → Draw → ℝ} (h : ∀ i < n, Est (X i) (C i)) (own : ℕ → ℕ := fun j => j)
    (u : ∀ i < n, Uses (own · = i) (C i) := by indep) : Est (∑ i ∈ range n, X i) fun d => ∑ i ∈ range n, C i d := by
  have p (d i) (hi : i ∈ range n) := (h i (mem_range.1 hi)).1 d
  --> p : ∀ (d : Draw), ∀ i ∈ range n, 0 ≤ C i d
  refine ⟨fun d => sum_nonneg (p d), (EL.prod (fun i hi => (h i hi).2) (fun _ _ _ => disc_nonneg _) own
    fun i hi => (u i hi).map _).mono (fun d => ?_) (by simp [← exp_sum])⟩
  --> d : Draw  ⊢ disc ((fun d => ∑ i ∈ range n, C i d) d) ≤ ∏ i ∈ range n, disc (C i d)
  rw [disc, ← sum_neg_distrib, exp_sum]
  --> ⊢ (if (fun d => ∑ i ∈ range n, C i d) d < 1000 then ∏ x ∈ range n, rexp (-C x d) else 0) ≤ ∏ i ∈ range n, disc (C i d)
  split_ifs with l
  --> l : (fun d => ∑ i ∈ range n, C i d) d < 1000
  --> ⊢ ∏ x ∈ range n, rexp (-C x d) ≤ ∏ i ∈ range n, disc (C i d)
  · exact (prod_congr rfl fun i hi => if_pos ((single_le_sum (p d) hi).trans_lt l)).ge
  --> l : ¬(fun d => ∑ i ∈ range n, C i d) d < 1000  ⊢ 0 ≤ ∏ i ∈ range n, disc (C i d)
  · exact prod_nonneg fun _ _ => disc_nonneg _

theorem rand {g : ℕ → Draw → ℝ} (hn : 0 < n) (hg : ∀ k < n, Est X (g k))
    (i : ∀ k, Indep (randint · j n) (g k) := by indep) : Est X (Then (randint · j n) g) :=
  ⟨fun d => (hg _ (randint_lt d j hn)).1 d,
    EL.rand (g := fun k d => disc (g k d)) _ hn (fun k hk => (hg k hk).2) (by simp) fun k => (i k).map id _⟩

theorem tail (h : Est X C) (hc : c < 1000) : PL (C · ≤ c) (exp (c - X)) :=
  ((h.2.const_mul (exp_nonneg c)).le (exp_add _ _).ge).markov (fun _ => mul_nonneg (exp_nonneg _) (disc_nonneg _))
    fun d l => by simpa [disc, l.trans_lt hc, ← exp_add]

theorem final {P : Draw → Prop} (h : Est X C) (pass : (1 : ℝ) / 10 ^ 9 < law.real {d | P d})
    (hP : ∀ d, P d → C d ≤ c) (hc : c < 1000 := by norm_num) : X ≤ c + 20.724 := (h.tail hc).final pass hP

end Est

noncomputable def wt (z : ℝ) (n : ℕ) : ℝ := if n < 1000000 then z ^ n else 0

theorem wt_nonneg (h : 0 ≤ z) (n) : 0 ≤ wt z n := by unfold wt; /-> ⊢ 0 ≤ if n < 1000000 then z ^ n else 0 -/ positivity
@[simp] theorem wt_zero : wt z 0 = 1 := by simp [wt]
@[simp] theorem wt_one : wt z 1 = z := by simp [wt]
theorem wt_fail (h : 1000000 ≤ n) : wt z n = 0 := if_neg h.not_gt
theorem wt_anti (h0 : 0 ≤ z) (h1 : z ≤ 1) (h : j ≤ n) : wt z n ≤ wt z j := by
  unfold wt; /-> ⊢ (if n < 1000000 then z ^ n else 0) ≤ if j < 1000000 then z ^ j else 0 -/ split_ifs <;> first | omega | positivity | exact pow_le_pow_of_le_one h0 h1 h

/-- The count `N` is as good as a Poisson variable with mean `X`. A count of 10⁶ is infinite. -/
def Hits (X : ℝ) (N : Draw → ℕ) : Prop :=
  ∀ z, 0 ≤ z → z ≤ 1 → EL (fun d => wt z (N d)) (exp (-((1 - z) * X)))

namespace Hits

theorem of_le (h : ∀ d, X ≤ N d) : Hits X N := fun z h0 h1 => .of_le fun d => by
  --> ⊢ wt z (N d) ≤ rexp (-((1 - z) * X))
  have : 0 ≤ 1 - z := by linarith
  grw [h d, ← neg_mul, mul_comm, exp_nat_mul, ← one_sub_le_exp_neg, wt]
  --> ⊢ (if N d < 1000000 then z ^ N d else 0) ≤ (1 - (1 - z)) ^ N d
  · split_ifs <;> simp [h0]
  --> ⊢ 0 ≤ 1 - (1 - z)
  · simpa

theorem zero (h : X ≤ 0) : Hits X N := of_le fun _ => h.trans (by simp)

theorem mono (h : Hits X N) (hN : ∀ d, N d ≤ M d) (hX : Y ≤ X) : Hits Y M := fun z h0 h1 =>
  (h z h0 h1).mono (fun d => wt_anti h0 h1 (hN d)) (exp_le_exp.2 (by nlinarith))

theorem le (h : Hits X N) (hX : Y ≤ X) : Hits Y N := h.mono (fun _ => le_rfl) hX

theorem of_prob (h : PG (N · ≠ 0) X) : Hits X N := fun z h0 h1 =>
  ((EG.const_mul h (sub_nonneg.2 h1)).sub 1).mono (fun d => by
    --> ⊢ wt z (N d) ≤ 1 - (1 - z) * ind ((fun x => N x ≠ 0) d)
    rcases (N d).eq_zero_or_pos with e | e
    --> e : N d = 0
    · simp [e]
    --> e : N d > 0
    · simpa [e.ne'] using wt_anti h0 h1 e) (one_sub_le_exp_neg _)

theorem of_test (h : PL (N · < 1000000) (exp (-X))) : Hits X N := (le_total X 0).elim zero fun hX z h0 h1 =>
  EL.mono h (fun d => by simp only [wt, ind_eq]; split_ifs <;> simp [pow_le_one₀, *]) (exp_le_exp.2 (by nlinarith))

theorem fail (h : ∀ d, 1000000 ≤ N d) : Hits X N := of_test (.of_not (by simpa) (exp_nonneg _))

/-- Failing test `A` is a hit, and failing `B` as well is fatal. -/
theorem retest (hA : PL A ((1 - X) * exp (-Y))) (hB : PL B (exp (-Y))) (hX : 0 ≤ X) (hY : 0 ≤ Y)
    (hN : ∀ d, ¬A d → 1 ≤ N d ∧ (¬B d → 1000000 ≤ N d)) (i : Indep A B := by indep) : Hits (X + Y) N := by
  intro z h0 h1
  --> z : ℝ;  h0 : 0 ≤ z;  h1 : z ≤ 1  ⊢ EL (fun d => wt z (N d)) (rexp (-((1 - z) * (X + Y))))
  have e : exp (-Y) ≤ 1 := by simpa
  refine (((EL.sub hA 1).mul ((EL.const_mul hB h0).sub 1) (by simp) (fun d => by nlinarith [ind_le_one (B d)])
    (by nlinarith) (i.map (1 - ind ·) (1 - z * ind ·))).sub 1).mono (fun d => ?_) ?_
  --> d : Draw  ⊢ wt z (N d) ≤ 1 - (1 - ind (A d)) * (1 - z * ind (B d))
  · by_cases a : A d
    --> a : A d
    · simpa [a] using wt_anti h0 h1 (N d).zero_le
    --> a : ¬A d
    by_cases b : B d
    --> b : B d
    · simpa [a, b] using wt_anti h0 h1 (hN d a).1
    --> b : ¬B d
    · simp [a, b, wt_fail ((hN d a).2 b)]
  --> ⊢ 1 - (1 - (1 - X) * rexp (-Y)) * (1 - z * rexp (-Y)) ≤ rexp (-((1 - z) * (X + Y)))
  · grw [show -((1 - z) * (X + Y)) = -Y + -((1 - z) * X - z * Y) by ring, exp_add, ← one_sub_le_exp_neg (_ - _)]
    --> ⊢ 1 - (1 - (1 - X) * rexp (-Y)) * (1 - z * rexp (-Y)) ≤ rexp (-Y) * (1 - ((1 - z) * X - z * Y))
    have : (1 - X) * (1 - exp (-Y)) ≤ Y := by nlinarith [one_sub_le_exp_neg Y]
    nlinarith [mul_nonneg h0 (exp_nonneg (-Y))]

protected theorem part (h : Hits X N) (i : ℕ) : Hits X fun d => N (part d i) := fun z h0 h1 => (h z h0 h1).part i

theorem add (h : Hits X N) (h' : Hits Y M) (i : Indep N M := by indep) : Hits (X + Y) fun d => N d + M d :=
  fun z h0 h1 => ((h z h0 h1).mul (h' z h0 h1) (fun _ => wt_nonneg h0 _) (fun _ => wt_nonneg h0 _) (i.map _ _)).mono
    (fun d => by simp only [wt, pow_add]; /-> ⊢ (if N d + M d < 1000000 then z ^ N d * z ^ M d else 0) ≤ (if N d < 1000000 then z ^ N d else 0) * if M d < 1000000 then z ^ M d else 0 -/ split_ifs <;> first | omega | positivity | rfl)
    (by rw [mul_add, neg_add, exp_add])

theorem sum {X : ℕ → ℝ} {N : ℕ → Draw → ℕ} (h : ∀ i < n, Hits (X i) (N i)) (own : ℕ → ℕ := fun j => j)
    (u : ∀ i < n, Uses (own · = i) (N i) := by indep) : Hits (∑ i ∈ range n, X i) fun d => ∑ i ∈ range n, N i d := by
  induction n with
  --> h : ∀ i < 0, Hits (X i) (N i);  u : ∀ i < 0, Uses (fun x => own x = i) (N i)
  --> ⊢ Hits (∑ i ∈ range 0, X i) fun d => ∑ i ∈ range 0, N i d
  | zero => exact zero (by simp)
  | succ n ih =>
    --> ih : (∀ i < n, Hits (X i) (N i)) → (∀ i < n, Uses (fun x => own x = i) (N i)) → Hits (∑ i ∈ range n, X i) fun d => ∑ i ∈ range n, N i d
    --> h : ∀ i < n + 1, Hits (X i) (N i);  u : ∀ i < n + 1, Uses (fun x => own x = i) (N i)
    --> ⊢ Hits (∑ i ∈ range (n + 1), X i) fun d => ∑ i ∈ range (n + 1), N i d
    simp only [Nat.forall_lt_succ_right, sum_range_succ] at h u ⊢
    --> h : (∀ m < n, Hits (X m) (N m)) ∧ Hits (X n) (N n)
    --> u : (∀ m < n, Uses (fun x => own x = m) (N m)) ∧ Uses (fun x => own x = n) (N n)
    --> ⊢ Hits (∑ i ∈ range n, X i + X n) fun d => ∑ i ∈ range n, N i d + N n d
    exact (ih h.1 u.1).add h.2 (Uses.indep (A := (own · < n)) (fun d e => sum_congr rfl fun i hi =>
      (u.1 i (mem_range.1 hi)).mono (by grind) d e) u.2 (by omega))

theorem rand {g : ℕ → Draw → ℕ} (hn : 0 < n) (hg : ∀ k < n, Hits X (g k))
    (i : ∀ k, Indep (randint · j n) (g k) := by indep) : Hits X (Then (randint · j n) g) := fun z h0 h1 =>
  EL.rand (g := fun k d => wt z (g k d)) _ hn (fun k hk => hg k hk z h0 h1) (by simp) fun k => (i k).map id _

/-- Charging `a` for each hit estimates the fraction `1 - exp (-a)` of the mean. -/
theorem est (h : Hits X N) (ha : 0.001 ≤ a) : Est ((1 - exp (-a)) * X) fun d => a * N d := by
  refine ⟨fun _ => by positivity, (h _ (exp_nonneg _) (by simp; linarith)).mono (fun d => ?_) le_rfl⟩
  --> d : Draw  ⊢ disc ((fun d => a * ↑(N d)) d) ≤ wt (rexp (-a)) (N d)
  rw [wt, ← exp_nat_mul]
  --> ⊢ disc ((fun d => a * ↑(N d)) d) ≤ if N d < 1000000 then rexp (↑(N d) * -a) else 0
  split_ifs with l
  --> l : N d < 1000000  ⊢ disc ((fun d => a * ↑(N d)) d) ≤ rexp (↑(N d) * -a)
  · exact (disc_le _).trans (by simp [mul_comm])
  --> l : ¬N d < 1000000  ⊢ disc ((fun d => a * ↑(N d)) d) ≤ 0
  · have : (1000000 : ℝ) ≤ N d := mod_cast not_lt.1 l
    exact (if_neg (by simp; nlinarith)).le

theorem prob (h : Hits X N) : PG (N · ≠ 0) (1 - exp (-X)) :=
  PL.not (((h 0 le_rfl zero_le_one).le (by simp)).markov (fun _ => wt_nonneg le_rfl _) (by simp +contextual))

end Hits

/-- The points `lo ≤ u < hi` produce hits with probabilities that add up to at least `X`. -/
def Covers (X : ℝ) (lo hi : ℕ) (N : ℕ → Draw → ℕ) : Prop :=
  lo ≤ hi ∧ ∃ p : ℕ → ℝ, (∀ u ∈ Ico lo hi, PG (N u · ≠ 0) (p u)) ∧ X ≤ ∑ u ∈ Ico lo hi, p u

namespace Covers
variable {lo t hi : ℕ} {K L : ℕ → Draw → ℕ}

theorem mono (h : Covers X lo hi K) (hK : ∀ u, lo ≤ u → u < hi → ∀ d, K u d ≠ 0 → L u d ≠ 0) (hX : Y ≤ X) :
    Covers Y lo hi L :=
  let ⟨l, p, h, s⟩ := h; ⟨l, p, fun u hu => (h u hu).mono (by grind) le_rfl, hX.trans s⟩

theorem le (h : Covers X lo hi K) (hX : Y ≤ X) : Covers Y lo hi K := h.mono (by simp) hX

theorem of_prob (p : ℕ → ℝ) (h : ∀ k < n, PG (K (lo + k) · ≠ 0) (p k)) (hX : X ≤ ∑ k ∈ range n, p k)
    (e : hi = lo + n := by omega) : Covers X lo hi K :=
  ⟨by omega, fun u => p (u - lo), fun u hu => by have := h (u - lo); grind, by simpa [sum_Ico_eq_sum_range, e]⟩

theorem const (h : PG (N · ≠ 0) p) (n : ℕ) (e : hi = lo + n := by omega) : Covers (n * p) lo hi fun _ => N :=
  of_prob _ (fun _ _ => h) (by simp) e

theorem zero (h : lo ≤ hi := by omega) : Covers 0 lo hi K := ⟨h, 0, fun _ _ => .zero le_rfl, by simp⟩

/-- A random tolerance: the points below `X` are hits with probability `q`. -/
theorem below (h : ∀ k : ℕ, k < X → PG (K (lo + k) · ≠ 0) q) (hq : 0 ≤ q) (hX : X ≤ n)
    (e : hi = lo + n := by omega) : Covers (q * X) lo hi K := by
  refine of_prob (fun k => if k ∈ range ⌈X⌉₊ then q else 0) (fun k _ => ?_) ?_ e
  --> k : ℕ;  x✝ : k < n  ⊢ PG (fun x => K (lo + k) x ≠ 0) (if k ∈ range ⌈X⌉₊ then q else 0)
  · split_ifs with l
    --> l : k ∈ range ⌈X⌉₊  ⊢ PG (fun x => K (lo + k) x ≠ 0) q
    exacts [h k (Nat.lt_ceil.1 (mem_range.1 l)), .zero le_rfl]
  --> ⊢ q * X ≤ ∑ k ∈ range n, if k ∈ range ⌈X⌉₊ then q else 0
  · rw [sum_ite_mem, range_inter_range, min_eq_right (Nat.ceil_le.2 hX)]
    --> ⊢ q * X ≤ ∑ i ∈ range ⌈X⌉₊, q
    simp; /-> ⊢ q * X ≤ ↑⌈X⌉₊ * q -/ nlinarith [Nat.le_ceil X]

protected theorem ite (h : Covers X lo t K) (h' : Covers Y t hi L) :
    Covers (X + Y) lo hi fun u d => if u < t then K u d else L u d := by
  obtain ⟨l, p, h, s⟩ := h
  --> l : lo ≤ t;  p : ℕ → ℝ;  h : ∀ u ∈ Ico lo t, PG (fun x => K u x ≠ 0) (p u)
  --> s : X ≤ ∑ u ∈ Ico lo t, p u
  obtain ⟨l', q, h', s'⟩ := h'
  --> l' : t ≤ hi;  q : ℕ → ℝ;  h' : ∀ u ∈ Ico t hi, PG (fun x => L u x ≠ 0) (q u)
  --> s' : Y ≤ ∑ u ∈ Ico t hi, q u
  refine ⟨l.trans l', fun u => if u < t then p u else q u, fun u hu => ?_, ?_⟩
  --> u : ℕ;  hu : u ∈ Ico lo hi
  --> ⊢ PG (fun x => (fun u d => if u < t then K u d else L u d) u x ≠ 0) ((fun u => if u < t then p u else q u) u)
  · beta_reduce; split_ifs
    --> h✝ : u < t  ⊢ PG (fun x => K u x ≠ 0) (p u)
    exacts [h u (by grind), h' u (by grind)]
  --> ⊢ X + Y ≤ ∑ u ∈ Ico lo hi, (fun u => if u < t then p u else q u) u
  · grw [← sum_Ico_consecutive _ l l', sum_ite_of_true (by simp), sum_ite_of_false (by grind), s, s']

/-- One step of a walk. -/
theorem prob (h : Covers X 0 n K) (i : ∀ k, Indep (randint · j n) (K k) := by indep) :
    PG (fun d => K (randint d j n) d ≠ 0) (X / n) := by
  obtain ⟨-, p, h, s⟩ := h
  --> p : ℕ → ℝ;  h : ∀ u ∈ Ico 0 n, PG (fun x => K u x ≠ 0) (p u);  s : X ≤ ∑ u ∈ Ico 0 n, p u
  rcases n.eq_zero_or_pos with rfl | hn
  --> i : ∀ (k : ℕ), Indep (fun x => randint x j 0) (K k);  h : ∀ u ∈ Ico 0 0, PG (fun x => K u x ≠ 0) (p u)
  --> s : X ≤ ∑ u ∈ Ico 0 0, p u  ⊢ PG (fun d => K (randint d j 0) d ≠ 0) (X / ↑0)
  · exact .zero (by simp)
  --> hn : n > 0
  exact PG.rand (g := (K · · ≠ 0)) p hn (by simpa using h) (by simpa [mul_div_cancel₀, hn.ne'] using s)
    fun k => (i k).map id (· ≠ 0)

/-- Russian roulette. -/
theorem hits (h : Covers X 0 n K) (i : ∀ k, Indep (randint · j n) (K k) := by indep) :
    Hits (X / n) (Then (randint · j n) K) := .of_prob (h.prob i)

/-- Stratified sampling with spacing `n`. -/
theorem strata (h : Covers X 0 (n * t) K) :
    Hits (X / n) fun d => ∑ j ∈ range t, K (n * j + randint d j n) (part d j) := by
  obtain ⟨-, p, h, s⟩ := h
  --> p : ℕ → ℝ;  h : ∀ u ∈ Ico 0 (n * t), PG (fun x => K u x ≠ 0) (p u);  s : X ≤ ∑ u ∈ Ico 0 (n * t), p u
  have (j) (hj : j < t) := (of_prob (lo := 0) (hi := n) (n := n) (K := fun k d => K (n * j + k) (part d j)) _
    (fun k hk => (h _ (by simp; nlinarith)).part j) le_rfl).hits (j := j)
  --> this : ∀ j < t, Hits ((∑ k ∈ range n, p (n * j + (0 + k))) / ↑n) (Then (fun x => randint x j n) fun k d => K (n * j + k) (part d j))
  refine (Hits.sum this).le ?_
  --> ⊢ X / ↑n ≤ ∑ i ∈ range t, (∑ k ∈ range n, p (n * i + (0 + k))) / ↑n
  grw [← sum_div, s, ← range_eq_Ico]
  --> ⊢ (∑ u ∈ range (n * t), p u) / ↑n ≤ (∑ i ∈ range t, ∑ k ∈ range n, p (n * i + (0 + k))) / ↑n
  gcongr
  --> ⊢ ∑ u ∈ range (n * t), p u ≤ ∑ i ∈ range t, ∑ k ∈ range n, p (n * i + (0 + k))
  clear * -
  induction t <;> simp_all [sum_range_add, mul_add]

end Covers

/-- Proves `PG (Then (randint · j n) fun u d => K u d ≠ 0) p`, which `peel` produces, from a cover. -/
theorem PG.covers {K : ℕ → Draw → ℕ} (h : Covers X 0 n K) (hp : p ≤ X / n)
    (i : ∀ k, Indep (randint · j n) (K k) := by indep) : PG (Then (randint · j n) fun u d => K u d ≠ 0) p :=
  (h.prob i).le hp

end Prob

end

section -- Lo.Fair


/-! Random lower estimates, roulette, and betting. -/

namespace Lo
open Prob Chance Finset Real

variable {Z Y : Draw → ℝ} {G : ℕ → Draw → ℝ} {a b : ℝ} {B c : ℕ → ℝ} {n N : ℕ}

/-- `Z` is nonnegative, and its mean is at most `b`. -/
structure Fair (Z : Draw → ℝ) (b : ℝ) : Prop where
  nonneg : ∀ d, 0 ≤ Z d
  mean : EL Z b

namespace Fair

theorem const (h : 0 ≤ a) : Fair (fun _ => a) a := ⟨fun _ => h, .of_le fun _ => le_rfl⟩

theorem le (h : Fair Z a) (l : a ≤ b) : Fair Z b := ⟨h.1, h.2.le l⟩

theorem mono (h : Fair Z a) (e : ∀ d, Y d = Z d) (l : a ≤ b) : Fair Y b := funext e ▸ h.le l

theorem add (h : Fair Z a) (k : Fair Y b) : Fair (fun d => Z d + Y d) (a + b) := ⟨fun d => add_nonneg (h.1 d) (k.1 d), h.2.add k.2⟩

theorem sum (h : ∀ i < n, Fair (G i) (B i)) : Fair (fun d => ∑ i ∈ range n, G i d) (∑ i ∈ range n, B i) :=
  ⟨fun d => sum_nonneg fun i hi => (h i (mem_range.1 hi)).1 d, .sum fun i hi => (h i (mem_range.1 hi)).2⟩

/-- Systematic sampling: item `z` is run for some of the points `u + N e` that fall in an interval of width `w z`. -/
theorem roulette (N) (hN : 0 < N) (visits pick o w : ℕ → ℕ) (hc : ∀ z, 0 ≤ c z) (h : ∀ z < n, Fair (G z) (B z)) :
    Fair (fun d => ∑ e ∈ range (visits (randint d 0 N)), (fun x z => if z < n ∧ o z ≤ x ∧ x < o z + w z then
      c z / w z * G z (part d e) else 0) (randint d 0 N + N * e) (pick (randint d 0 N + N * e)))
      (∑ z ∈ range n, c z / N * B z) := by
  constructor
  --> ⊢ ∀ (d : Draw), 0 ≤ …
  · refine fun d => sum_nonneg fun e _ => ?_
    --> d : Draw;  e : ℕ;  x✝ : e ∈ range (visits (randint d 0 N))
    --> ⊢ 0 ≤ (fun x z => if z < n ∧ o z ≤ x ∧ x < o z + w z then c z / ↑(w z) * G z (part d e) else 0) (randint d 0 N + N * e) (pick (randint d 0 N + N * e))
    beta_reduce; split_ifs with l
    --> l : pick (randint d 0 N + N * e) < n ∧ o (pick (randint d 0 N + N * e)) ≤ randint d 0 N + N * e ∧ randint d 0 N + N * e < o (pick (randint d 0 N + N * e)) + w (pick (randint d 0 N + N * e))
    --> ⊢ 0 ≤ c (pick (randint d 0 N + N * e)) / ↑(w (pick (randint d 0 N + N * e))) * G (pick (randint d 0 N + N * e)) (part d e)
    exacts [mul_nonneg (div_nonneg (hc _) (by simp)) ((h _ l.1).1 _), le_rfl]
  --> ⊢ EL … (∑ z ∈ range n, c z / ↑N * B z)
  have p (z) (l : z ∈ range n) : 0 ≤ c z * B z := mul_nonneg (hc z) ((h z (mem_range.1 l)).2.ge (h z (mem_range.1 l)).1)
  let v (z x : ℕ) := if x ∈ Ico (o z) (o z + w z) then c z * B z / w z else 0
  have q (z l) (x) : 0 ≤ v z x := ite_nonneg (div_nonneg (p z l) (by simp)) le_rfl
  peel (randint · 0 N)
  --> ⊢ EL (Then (fun d => randint d 0 N) fun a d => ∑ e ∈ range (visits a), if pick (a + N * e) < n ∧ o (pick (a + N * e)) ≤ a + N * e ∧ a + N * e < o (pick (a + N * e)) + w (pick (a + N * e)) then c (pick (a + N * e)) / ↑(w (pick (a + N * e))) * G (pick (a + N * e)) (part d e) else 0) (∑ z ∈ range n, c z / ↑N * B z)
  refine .rand (fun u => ∑ e ∈ range (visits u), ∑ z ∈ range n, v z (u + N * e)) hN (fun u _ => .sum fun e _ => ?_) ?_
  --> u : ℕ;  x✝¹ : u < N;  e : ℕ;  x✝ : e ∈ range (visits u)
  --> ⊢ EL (fun d => if pick (u + N * e) < n ∧ o (pick (u + N * e)) ≤ u + N * e ∧ u + N * e < o (pick (u + N * e)) + w (pick (u + N * e)) then c (pick (u + N * e)) / ↑(w (pick (u + N * e))) * G (pick (u + N * e)) (part d e) else 0) (∑ z ∈ range n, v z (u + N * e))
  · split_ifs with l
    --> l : pick (u + N * e) < n ∧ o (pick (u + N * e)) ≤ u + N * e ∧ u + N * e < o (pick (u + N * e)) + w (pick (u + N * e))
    --> ⊢ EL (fun d => …) (∑ z ∈ range n, v z (u + N * e))
    · refine (((h _ l.1).2.part e).const_mul (div_nonneg (hc _) (by simp))).le <|
        le_trans ?_ (single_le_sum (q · · _) (mem_range.2 l.1))
      --> ⊢ c (pick (u + N * e)) / ↑(w (pick (u + N * e))) * B (pick (u + N * e)) ≤ v (pick (u + N * e)) (u + N * e)
      simp [v, l, div_mul_eq_mul_div]
    --> l : ¬(pick (u + N * e) < n ∧ o (pick (u + N * e)) ≤ u + N * e ∧ u + N * e < o (pick (u + N * e)) + w (pick (u + N * e)))
    --> ⊢ EL (fun d => 0) (∑ z ∈ range n, v z (u + N * e))
    · exact .of_le fun _ => sum_nonneg (q · · _)
  --> ⊢ ∑ k ∈ range N, ∑ e ∈ range (visits k), ∑ z ∈ range n, v z (k + N * e) ≤ ↑N * ∑ z ∈ range n, c z / ↑N * B z
  rw [sum_sigma', sum_comm, mul_sum]
  --> ⊢ ∑ y ∈ range n, ∑ x ∈ (range N).sigma fun k => range (visits k), v y (x.fst + N * x.snd) ≤ ∑ i ∈ range n, ↑N * (c i / ↑N * B i)
  refine sum_le_sum fun z l => ?_
  --> z : ℕ;  l : z ∈ range n
  --> ⊢ ∑ x ∈ (range N).sigma fun k => range (visits k), v z (x.fst + N * x.snd) ≤ ↑N * (c z / ↑N * B z)
  rw [← sum_image (f := v z), sum_ite_mem]
  --> ⊢ ∑ i ∈ image (fun x => x.fst + N * x.snd) ((range N).sigma fun k => range (visits k)) ∩ Ico (o z) (o z + w z), c z * B z / ↑(w z) ≤ ↑N * (c z / ↑N * B z)
  · refine (sum_le_sum_of_subset_of_nonneg inter_subset_right fun _ _ _ => div_nonneg (p z l) (by simp)).trans ?_
    --> ⊢ ∑ i ∈ Ico (o z) (o z + w z), c z * B z / ↑(w z) ≤ ↑N * (c z / ↑N * B z)
    rw [← mul_assoc, mul_div_cancel₀ _ (by positivity)]
    --> ⊢ ∑ i ∈ Ico (o z) (o z + w z), c z * B z / ↑(w z) ≤ c z * B z
    by_cases e : w z = 0 <;> simp [e, p z l, mul_div_cancel₀]
  --> ⊢ Set.InjOn (fun x => x.fst + N * x.snd) ↑((range N).sigma fun k => range (visits k))
  rintro ⟨u, e⟩ a ⟨u', e'⟩ b k
  --> u e : ℕ;  a : ⟨u, e⟩ ∈ ↑((range N).sigma fun k => range (visits k));  u' e' : ℕ
  --> b : ⟨u', e'⟩ ∈ ↑((range N).sigma fun k => range (visits k))
  --> k : (fun x => x.fst + N * x.snd) ⟨u, e⟩ = (fun x => x.fst + N * x.snd) ⟨u', e'⟩  ⊢ ⟨u, e⟩ = ⟨u', e'⟩
  simp at a b k
  --> k : u + N * e = u' + N * e';  a : u < N ∧ e < visits u;  b : u' < N ∧ e' < visits u'
  obtain rfl : u = u' := by simpa [Nat.mod_eq_of_lt, a, b] using congr($k % N)
  --> ⊢ ⟨u, e⟩ = ⟨u, e'⟩
  simpa [hN.ne'] using k

theorem pick (N) (hN : 0 < N) (pick o w : ℕ → ℕ) (hc : ∀ z, 0 ≤ c z) (h : ∀ z < n, Fair (G z) (B z)) :
    Fair (fun d => (fun x z => if z < n ∧ o z ≤ x ∧ x < o z + w z then c z / w z * G z (part d 0) else 0)
      (randint d 0 N) (pick (randint d 0 N))) (∑ z ∈ range n, c z / N * B z) := by
  simpa using roulette N hN 1 pick o w hc h

theorem coin (h : Fair Z b) (c w : ℕ) : Fair (fun d =>
    if (if c = 0 then randint d 0 65536 else 65535 - randint d 0 65536) < w then 65536 / w * Z (part d c) else 0) b := by
  refine ⟨fun d => ite_nonneg (mul_nonneg (by positivity) (h.1 _)) le_rfl, ?_⟩
  --> ⊢ EL (fun d => if (if c = 0 then randint d 0 65536 else 65535 - randint d 0 65536) < w then 65536 / ↑w * Z (part d c) else 0) b
  have := h.2.ge h.1
  --> this : 0 ≤ b
  peel
  --> ⊢ EL (Then (fun d => randint d 0 65536) fun a d => if (if c = 0 then a else 65535 - a) < w then 65536 / ↑w * Z (part d c) else 0) b
  refine .rand (fun u => if (if c = 0 then u else 65535 - u) < w then 65536 / w * b else 0) (by simp) (fun u _ => ?_) ?_
  --> u : ℕ;  x✝ : u < 65536
  --> ⊢ EL (fun d => if (if c = 0 then u else 65535 - u) < w then 65536 / ↑w * Z (part d c) else 0) (if (if c = 0 then u else 65535 - u) < w then 65536 / ↑w * b else 0)
  · by_cases e : (if c = 0 then u else 65535 - u) < w <;> simp only [e, ↓reduceIte]
    --> e : (if c = 0 then u else 65535 - u) < w  ⊢ EL (fun d => 65536 / ↑w * Z (part d c)) (65536 / ↑w * b)
    exacts [(h.2.part c).const_mul (by positivity), .of_le fun _ => le_rfl]
  --> ⊢ (∑ k ∈ range 65536, if (if c = 0 then k else 65535 - k) < w then 65536 / ↑w * b else 0) ≤ ↑65536 * b
  rw [← sum_filter, sum_const, nsmul_eq_mul]
  --> ⊢ ↑(#({a ∈ range 65536 | (if c = 0 then a else 65535 - a) < w})) * (65536 / ↑w * b) ≤ ↑65536 * b
  grw [card_le_card_of_injOn (t := range w) (fun u => if c = 0 then u else 65535 - u) (by simp [Set.MapsTo])
    (by simp [Set.InjOn]; /-> ⊢ ∀ ⦃x₁ : ℕ⦄, x₁ < 65536 → (if c = 0 then x₁ else 65535 - x₁) < w → ∀ ⦃x₂ : ℕ⦄, x₂ < 65536 → (if c = 0 then x₂ else 65535 - x₂) < w → ((if c = 0 then x₁ else 65535 - x₁) = if c = 0 then x₂ else 65535 - x₂) → x₁ = x₂ -/ grind)]
  --> ⊢ ↑(#(range w)) * (65536 / ↑w * b) ≤ ↑65536 * b
  by_cases e : w = 0 <;> simp [e, this, ← mul_assoc, mul_div_cancel₀]

end Fair

/-- `Z` is the logarithm of the winnings of bets that are fair if the unknown is `b`. -/
structure Gain (Z : Draw → ℝ) (b : ℝ) : Prop where
  mean : EL (fun d => exp (Z d)) (exp b)

theorem Fair.bet (h : Fair Z b) (l : a < 1) : Gain (fun d => a + log (1 + Z d - a)) b := by
  refine ⟨((h.2.add (.of_le fun _ => le_refl (1 - a))).const_mul (exp_nonneg a)).mono (fun d => ?_) ?_⟩
  --> d : Draw  ⊢ rexp (a + log (1 + Z d - a)) ≤ rexp a * (Z d + (1 - a))
  · rw [exp_add, exp_log] <;> linarith [h.1 d]
  --> ⊢ rexp a * (b + (1 - a)) ≤ rexp b
  · grw [show b + (1 - a) = b - a + 1 by ring, add_one_le_exp, ← exp_add, add_sub_cancel]

namespace Gain

theorem const (h : a ≤ b) : Gain (fun _ => a) b := ⟨.of_le fun _ => exp_le_exp.2 h⟩

theorem le (h : Gain Z a) (l : a ≤ b) : Gain Z b := ⟨h.1.le (exp_le_exp.2 l)⟩

protected theorem part (h : Gain Z b) (i) : Gain (fun d => Z (part d i)) b := ⟨h.1.part i⟩

theorem add (h : Gain Z a) (k : Gain Y b) (i : Indep Z Y := by indep) : Gain (fun d => Z d + Y d) (a + b) :=
  ⟨by simpa only [exp_add] using h.1.mul k.1 (fun _ => exp_nonneg _) (fun _ => exp_nonneg _) (i.map _ _)⟩

theorem const_add (h : Gain Z b) (a) : Gain (fun d => a + Z d) (a + b) :=
  ⟨by simpa only [exp_add] using h.1.const_mul (exp_nonneg a)⟩

theorem sum (h : ∀ i < n, Gain (G i) (B i)) : Gain (fun d => ∑ i ∈ range n, G i (part d i)) (∑ i ∈ range n, B i) :=
  ⟨by simp only [exp_sum]; /-> ⊢ EL (fun d => ∏ x ∈ range n, rexp (G x (part d x))) (∏ x ∈ range n, rexp (B x)) -/ exact .prod (fun i hi => (h i hi).1.part i) fun _ _ _ => exp_nonneg _⟩

theorem final (h : Gain Z b) (pass : (1 : ℝ) / 10 ^ 9 < law.real {d | 20.724 ≤ Z d - a}) : a ≤ b := by
  have : Bet (-b) (-Z ·) := by simpa [Bet] using h.1
  linarith [this.final (c := -a - 20.724) pass fun d _ => by linarith]

end Gain
end Lo

end

section -- Lo.Arith




/-! The fixed-point logarithm, and the chain that the data describe. -/

namespace Lo
open Base Real Finset Numerics
noncomputable section
set_option maxHeartbeats 200000

theorem div_mem (a b : ℕ) : (a / b : ℕ) ≤ (a / b : ℝ) ∧ (a / b : ℝ) ≤ (a / b : ℕ) + 1 :=
  ⟨Nat.cast_div_le, Nat.floor_div_eq_div (K := ℝ) a b ▸ (Nat.lt_floor_add_one _).le⟩

theorem mul_near (a b : ℕ) : lo_mul a b ≤ (a * b / 2 ^ 64 : ℝ) ∧ (a * b / 2 ^ 64 : ℝ) ≤ lo_mul a b + 3 := by
  rw [lo_mul]
  --> ⊢ ↑(a / 4294967296 * (b / 4294967296) + a / 4294967296 * (b % 4294967296) / 4294967296 + a % 4294967296 * (b / 4294967296) / 4294967296) ≤ ↑a * ↑b / 2 ^ 64 ∧ ↑a * ↑b / 2 ^ 64 ≤ ↑(a / 4294967296 * (b / 4294967296) + a / 4294967296 * (b % 4294967296) / 4294967296 + a % 4294967296 * (b / 4294967296) / 4294967296) + 3
  generalize e : 4294967296 = H
  --> H : ℕ;  e : 4294967296 = H
  --> ⊢ ↑(a / H * (b / H) + a / H * (b % H) / H + a % H * (b / H) / H) ≤ ↑a * ↑b / 2 ^ 64 ∧ ↑a * ↑b / 2 ^ 64 ≤ ↑(a / H * (b / H) + a / H * (b % H) / H + a % H * (b / H) / H) + 3
  have h : (H : ℝ) = 2 ^ 32 := by norm_num [← e]
  have d (a : ℕ) : (a : ℝ) = H * (a / H : ℕ) + (a % H : ℕ) := mod_cast (a.div_add_mod H).symm
  have m (a : ℕ) : (a % H : ℕ) ≤ (H : ℝ) := mod_cast (a.mod_lt (by omega)).le
  have p := div_mem (a / H * (b % H)) H
  --> p : ↑(a / H * (b % H) / H) ≤ ↑(a / H * (b % H)) / ↑H ∧ ↑(a / H * (b % H)) / ↑H ≤ ↑(a / H * (b % H) / H) + 1
  have q := div_mem (a % H * (b / H)) H
  --> q : ↑(a % H * (b / H) / H) ≤ ↑(a % H * (b / H)) / ↑H ∧ ↑(a % H * (b / H)) / ↑H ≤ ↑(a % H * (b / H) / H) + 1
  have r := mul_le_mul (m a) (m b) (by simp) (by simp)
  --> r : ↑(a % H) * ↑(b % H) ≤ ↑H * ↑H
  have s := congr($(d a) * $(d b))
  --> s : ↑a * ↑b = (↑H * ↑(a / H) + ↑(a % H)) * (↑H * ↑(b / H) + ↑(b % H))
  have t := (a % H * (b % H)).cast_nonneg (α := ℝ)
  --> t : 0 ≤ ↑(a % H * (b % H))
  push_cast [h] at p q r s t ⊢
  --> p : ↑(a / H * (b % H) / H) ≤ ↑(a / H) * ↑(b % H) / 2 ^ 32 ∧ ↑(a / H) * ↑(b % H) / 2 ^ 32 ≤ ↑(a / H * (b % H) / H) + 1
  --> q : ↑(a % H * (b / H) / H) ≤ ↑(a % H) * ↑(b / H) / 2 ^ 32 ∧ ↑(a % H) * ↑(b / H) / 2 ^ 32 ≤ ↑(a % H * (b / H) / H) + 1
  --> r : ↑(a % H) * ↑(b % H) ≤ 2 ^ 32 * 2 ^ 32
  --> s : ↑a * ↑b = (2 ^ 32 * ↑(a / H) + ↑(a % H)) * (2 ^ 32 * ↑(b / H) + ↑(b % H))
  --> t : 0 ≤ ↑(a % H) * ↑(b % H)
  --> ⊢ ↑(a / H) * ↑(b / H) + ↑(a / H * (b % H) / H) + ↑(a % H * (b / H) / H) ≤ ↑a * ↑b / 2 ^ 64 ∧ ↑a * ↑b / 2 ^ 64 ≤ ↑(a / H) * ↑(b / H) + ↑(a / H * (b % H) / H) + ↑(a % H * (b / H) / H) + 3
  constructor <;> linarith

theorem log_near {q r : ℝ} {s : ℕ} (hq : 32768 ≤ q) (h0 : 0 ≤ r) (h1 : r ≤ 1)
    (a : s ≤ 32768 * r) (b : 32768 * r ≤ s + 1) : |2 ^ 56 * (log (q + r) - log q - 65536 * r / (65536 * q + s))| ≤ 3000 := by
  have q0 : 0 < q := by linarith
  have x1 : r / (2 * q + r) ≤ 1 / 65536 := by gcongr; /-> ⊢ 65536 ≤ 2 * q + r -/ linarith
  have x2 : 2 * (r / (2 * q + r)) ≤ 65536 * r / (65536 * q + s) := by field_simp; /-> ⊢ 2 * r * (q * 65536 + ↑s) ≤ r * (2 * q + r) * 65536 -/ nlinarith
  have x3 : 65536 * r / (65536 * q + s) ≤ (2 + 1 / 2 ^ 30) * (r / (2 * q + r)) := by field_simp; /-> ⊢ 65536 * r * 2 ^ 30 * (q * 2 + r) ≤ r * (65536 * q + ↑s) * (2 ^ 31 + 1) -/ nlinarith
  have l := sum_range_sub_log_div_le (x := r / (2 * q + r)) (by rw [abs_of_nonneg (by positivity)]; linarith) 1
  --> l : |1 / 2 * log ((1 + r / (2 * q + r)) / (1 - r / (2 * q + r))) - ∑ i ∈ range 1, (r / (2 * q + r)) ^ (2 * i + 1) / (2 * ↑i + 1)| ≤ |r / (2 * q + r)| ^ (2 * 1 + 1) / (1 - (r / (2 * q + r)) ^ 2)
  rw [show (1 + r / (2 * q + r)) / (1 - r / (2 * q + r)) = (q + r) / q by field_simp; simp [field]; /-> ⊢ q * 2 + r + r = 2 * (q + r) -/ ring,
    log_div (by positivity) q0.ne', abs_of_nonneg (a := r / _) (by positivity)] at l
  --> l : |1 / 2 * (log (q + r) - log q) - …| ≤ (r / (2 * q + r)) ^ (2 * 1 + 1) / (1 - (r / (2 * q + r)) ^ 2)
  replace l := l.trans (show _ ≤ (1 / 65536 : ℝ) ^ (2 * 1 + 1) / (1 - (1 / 65536) ^ 2) by gcongr)
  --> l : … ≤ (1 / 65536) ^ (2 * 1 + 1) / (1 - (1 / 65536) ^ 2)
  rw [abs_le] at l ⊢
  --> l : -((1 / 65536) ^ (2 * 1 + 1) / (1 - (1 / 65536) ^ 2)) ≤ … ∧ 1 / 2 * (log (q + r) - log q) - ∑ i ∈ range 1, (r / (2 * q + r)) ^ (2 * i + 1) / (2 * ↑i + 1) ≤ …
  --> ⊢ -3000 ≤ … ∧ 2 ^ 56 * (log (q + r) - log q - 65536 * r / (65536 * q + ↑s)) ≤ 3000
  norm_num at l
  --> l : r / (2 * q + r) ≤ 1 / 2 * (log (q + r) - log q) + 1 / 281474976645120 ∧ 1 / 2 * (log (q + r) - log q) ≤ 1 / 281474976645120 + r / (2 * q + r)
  constructor <;> linarith

theorem Fair.gain {Z b} (h : Fair Z b) (g) : Gain (fun d => lo_bet (Z d) g) b :=
  h.bet (by grw [min_le_right]; /-> ⊢ ↑16000000 / 16777216 < 1 -/ norm_num)

section
variable [ok : Log.Ok] {a b k x : ℕ}

theorem L_near (h : 0 < x) (l : x ≤ 65536) : |lo_L x - 2 ^ 56 * log x| ≤ 2 := by
  have := ok.lo_log (x - 1) (by omega)
  --> this : |↑(lo_L (x - 1 + 1)) - 72057594037927936 * log ↑(x - 1 + 1)| ≤ 2
  rw [Nat.sub_add_cancel h] at this
  --> this : |↑(lo_L x) - 72057594037927936 * log ↑x| ≤ 2
  norm_num [this]

theorem sub_near {t e : ℝ} (h : |(a - b : ℝ) - t| ≤ e) (p : 0 ≤ t) : |(a - b : ℕ) - t| ≤ e := by
  rcases le_total a b with l | l
  --> l : a ≤ b
  · have : (a : ℝ) ≤ b := mod_cast l
    simp [l]; /-> ⊢ |t| ≤ e -/ grind
  --> l : b ≤ a
  · rwa [Nat.cast_sub l]

theorem core_near (h : 2 ^ 48 ≤ x) (l : x < 2 ^ 64) : |lo_core x - 2 ^ 56 * (log x - 2 * log 65536)| ≤ 4000 := by
  have a := (ok.lo_normal (x / 281474976710656) (by omega)).resolve_left (by omega)
  --> a : 32768 ≤ x / 281474976710656 * lo_mu (x / 281474976710656)
  have b : lo_mu (x / 281474976710656) * _ ≤ _ := Nat.div_mul_le_self ..
  --> b : lo_mu (x / 281474976710656) * (x / 281474976710656 + 1) ≤ 65536
  have c := x.div_add_mod 281474976710656
  --> c : 281474976710656 * (x / 281474976710656) + x % 281474976710656 = x
  have d := x.mod_lt (y := 281474976710656) (by simp)
  --> d : x % 281474976710656 < 281474976710656
  have x0 : 0 < x := by omega
  simp only [lo_core]
  --> ⊢ |↑(lo_L (x * lo_mu (x / 281474976710656) / 281474976710656) + 256 * (65536 * (x * lo_mu (x / 281474976710656) % 281474976710656) / (65536 * (x * lo_mu (x / 281474976710656) / 281474976710656) + x * lo_mu (x / 281474976710656) % 281474976710656 / 8589934592)) + lo_L16 - lo_L (lo_mu (x / 281474976710656))) - 2 ^ 56 * (log ↑x - 2 * log 65536)| ≤ 4000
  generalize lo_mu _ = m at *
  --> m : ℕ;  a : 32768 ≤ x / 281474976710656 * m;  b : m * (x / 281474976710656 + 1) ≤ 65536
  --> ⊢ |↑(lo_L (x * m / 281474976710656) + 256 * (65536 * (x * m % 281474976710656) / (65536 * (x * m / 281474976710656) + x * m % 281474976710656 / 8589934592)) + lo_L16 - lo_L m) - 2 ^ 56 * (log ↑x - 2 * log 65536)| ≤ 4000
  have m0 : 0 < m := by rcases m with _ | m <;> omega
  have n0 : 2 ^ 63 ≤ x * m := by nlinarith [(x % 281474976710656).zero_le]
  have n1 : x * m < 2 ^ 64 := by nlinarith
  have e : log (x * m : ℕ) = log x + log m := by rw [Nat.cast_mul, log_mul] <;> positivity
  have L1 := L_near m0 (by nlinarith)
  --> L1 : |↑(lo_L m) - 2 ^ 56 * log ↑m| ≤ 2
  generalize x * m = n at *
  --> n : ℕ;  n0 : 2 ^ 63 ≤ n;  n1 : n < 2 ^ 64;  e : log ↑n = log ↑x + log ↑m
  --> ⊢ |↑(lo_L (n / 281474976710656) + 256 * (65536 * (n % 281474976710656) / (65536 * (n / 281474976710656) + n % 281474976710656 / 8589934592)) + lo_L16 - lo_L m) - 2 ^ 56 * (log ↑x - 2 * log 65536)| ≤ 4000
  have q : 32768 ≤ n / 281474976710656 := by omega
  have L2 := L_near (x := n / 281474976710656) (by omega) (by omega)
  --> L2 : |↑(lo_L (n / 281474976710656)) - 2 ^ 56 * log ↑(n / 281474976710656)| ≤ 2
  have L3 := L_near (by simp) le_rfl
  --> L3 : |↑(lo_L 65536) - 2 ^ 56 * log ↑65536| ≤ 2
  have r := n.mod_lt (y := 281474976710656) (by simp)
  --> r : n % 281474976710656 < 281474976710656
  rw [← n.div_add_mod 281474976710656] at e
  --> e : log ↑(281474976710656 * (n / 281474976710656) + n % 281474976710656) = log ↑x + log ↑m
  generalize n / _ = u at *
  --> u : ℕ;  e : log ↑(281474976710656 * u + n % 281474976710656) = log ↑x + log ↑m;  q : 32768 ≤ u
  --> L2 : |↑(lo_L u) - 2 ^ 56 * log ↑u| ≤ 2
  --> ⊢ |↑(lo_L u + 256 * (65536 * (n % 281474976710656) / (65536 * u + n % 281474976710656 / 8589934592)) + lo_L16 - lo_L m) - 2 ^ 56 * (log ↑x - 2 * log 65536)| ≤ 4000
  generalize n % _ = v at *
  --> v : ℕ;  r : v < 281474976710656;  e : log ↑(281474976710656 * u + v) = log ↑x + log ↑m
  --> ⊢ |↑(lo_L u + 256 * (65536 * v / (65536 * u + v / 8589934592)) + lo_L16 - lo_L m) - 2 ^ 56 * (log ↑x - 2 * log 65536)| ≤ 4000
  have s := div_mem v 8589934592
  --> s : ↑(v / 8589934592) ≤ ↑v / ↑8589934592 ∧ ↑v / ↑8589934592 ≤ ↑(v / 8589934592) + 1
  have t := div_mem (65536 * v) (65536 * u + v / 8589934592)
  --> t : ↑(65536 * v / (65536 * u + v / 8589934592)) ≤ ↑(65536 * v) / ↑(65536 * u + v / 8589934592) ∧ ↑(65536 * v) / ↑(65536 * u + v / 8589934592) ≤ ↑(65536 * v / (65536 * u + v / 8589934592)) + 1
  refine sub_near ?_ (mul_nonneg (by simp) (sub_nonneg.2 ((log_pow _ 2).ge.trans (log_le_log (by simp) (by norm_cast; /-> ⊢ 65536 ^ 2 ≤ x -/ omega)))))
  --> ⊢ |↑(… + lo_L16) - ↑(lo_L m) - 2 ^ 56 * (log ↑x - 2 * log 65536)| ≤ 4000
  rify at q r
  --> q : 32768 ≤ ↑u;  r : ↑v < 281474976710656
  push_cast [lo_L16] at s t e L3 ⊢
  --> L3 : |↑(lo_L 65536) - 2 ^ 56 * log 65536| ≤ 2
  --> s : ↑(v / 8589934592) ≤ ↑v / 8589934592 ∧ ↑v / 8589934592 ≤ ↑(v / 8589934592) + 1
  --> t : … ≤ 65536 * ↑v / (65536 * ↑u + ↑(v / 8589934592)) ∧ 65536 * ↑v / (65536 * ↑u + ↑(v / 8589934592)) ≤ …
  --> e : log (281474976710656 * ↑u + ↑v) = log ↑x + log ↑m
  --> ⊢ |↑(lo_L u) + 256 * ↑… + ↑(lo_L 65536) - ↑(lo_L m) - 2 ^ 56 * (log ↑x - 2 * log 65536)| ≤ 4000
  have k := log_near (r := v / 2 ^ 48) (s := v / 8589934592) q (by positivity) (by linarith) (by linarith) (by linarith)
  --> k : |2 ^ 56 * (log (↑u + ↑v / 2 ^ 48) - log ↑u - 65536 * (↑v / 2 ^ 48) / (65536 * ↑u + ↑(v / 8589934592)))| ≤ 3000
  rw [show (281474976710656 * u + v : ℝ) = 65536 ^ 3 * (u + v / 2 ^ 48) by ring, log_mul (by simp) (by positivity), log_pow] at e
  --> e : ↑3 * log 65536 + log (↑u + ↑v / 2 ^ 48) = log ↑x + log ↑m
  rw [abs_le] at L1 L2 L3 k ⊢
  --> L1 : -2 ≤ ↑(lo_L m) - 2 ^ 56 * log ↑m ∧ ↑(lo_L m) - 2 ^ 56 * log ↑m ≤ 2
  --> L3 : -2 ≤ ↑(lo_L 65536) - 2 ^ 56 * log 65536 ∧ ↑(lo_L 65536) - 2 ^ 56 * log 65536 ≤ 2
  --> L2 : -2 ≤ ↑(lo_L u) - 2 ^ 56 * log ↑u ∧ ↑(lo_L u) - 2 ^ 56 * log ↑u ≤ 2
  --> k : -3000 ≤ … ∧ 2 ^ 56 * (log (↑u + ↑v / 2 ^ 48) - log ↑u - 65536 * (↑v / 2 ^ 48) / (65536 * ↑u + ↑(v / 8589934592))) ≤ 3000
  --> ⊢ -4000 ≤ … ∧ ↑(lo_L u) + 256 * ↑(65536 * v / (65536 * u + v / 8589934592)) + ↑(lo_L 65536) - ↑(lo_L m) - 2 ^ 56 * (log ↑x - 2 * log 65536) ≤ 4000
  simp only [div_eq_mul_inv, Nat.cast_ofNat] at t k e
  --> t : … ≤ 65536 * ↑v * (65536 * ↑u + ↑(v / 8589934592))⁻¹ ∧ 65536 * ↑v * (65536 * ↑u + ↑(v / 8589934592))⁻¹ ≤ …
  --> k : -3000 ≤ 2 ^ 56 * (log (↑u + ↑v * (2 ^ 48)⁻¹) - log ↑u - 65536 * (↑v * (2 ^ 48)⁻¹) * (65536 * ↑u + ↑(v / 8589934592))⁻¹) ∧ 2 ^ 56 * (log (↑u + ↑v * (2 ^ 48)⁻¹) - log ↑u - 65536 * (↑v * (2 ^ 48)⁻¹) * (65536 * ↑u + ↑(v / 8589934592))⁻¹) ≤ 3000
  --> e : 3 * log 65536 + log (↑u + ↑v * (2 ^ 48)⁻¹) = log ↑x + log ↑m
  constructor <;> linarith only [t, k, e, L1, L2, L3]

theorem lg_near (h : 0 < x) (l : x < 2 ^ 64) : |lo_lg x - 2 ^ 56 * log x| ≤ 4096 := by
  have L := L_near (by simp) le_rfl
  --> L : |↑(lo_L 65536) - 2 ^ 56 * log ↑65536| ≤ 2
  have c (k : ℕ) (a : 2 ^ 48 ≤ 65536 ^ k * x) (b) := core_near a b
  --> c : ∀ (k : ℕ), 2 ^ 48 ≤ 65536 ^ k * x → 65536 ^ k * x < 2 ^ 64 → |↑(lo_core (65536 ^ k * x)) - 2 ^ 56 * (log ↑(65536 ^ k * x) - 2 * log 65536)| ≤ 4000
  simp (disch := positivity) only [Nat.cast_mul, Nat.cast_pow, log_mul, log_pow] at c
  --> c : ∀ (k : ℕ), 2 ^ 48 ≤ 65536 ^ k * x → 65536 ^ k * x < 2 ^ 64 → |↑(lo_core (65536 ^ k * x)) - 2 ^ 56 * (↑k * log ↑65536 + log ↑x - 2 * log 65536)| ≤ 4000
  simp only [lo_lg]
  --> ⊢ |↑(if x < 65536 then lo_L x else if x < 4294967296 then lo_core (4294967296 * x) else if x < 281474976710656 then lo_core (65536 * x) + lo_L16 else lo_core x + 2 * lo_L16) - 2 ^ 56 * log ↑x| ≤ 4096
  split_ifs
  --> h✝ : x < 65536  ⊢ |↑(lo_L x) - 2 ^ 56 * log ↑x| ≤ 4096
  · exact (L_near h (by omega)).trans (by norm_num)
  --> h✝¹ : ¬x < 65536;  h✝ : x < 4294967296  ⊢ |↑(lo_core (4294967296 * x)) - 2 ^ 56 * log ↑x| ≤ 4096
  on_goal 1 => specialize c 2
  on_goal 2 => specialize c 1
  on_goal 3 => specialize c 0
  --> c : 2 ^ 48 ≤ 65536 ^ 2 * x → 65536 ^ 2 * x < 2 ^ 64 → |↑(lo_core (65536 ^ 2 * x)) - 2 ^ 56 * (↑2 * log ↑65536 + log ↑x - 2 * log 65536)| ≤ 4000
  all_goals
    specialize c (by omega) (by omega)
    norm_num [abs_le, lo_L16] at c L ⊢
    constructor <;> linarith

theorem h_near (k) (l : a + b < 2 ^ 64) : |lo_h k a b - k * h2 a b / 256| ≤ k * (a + b) / 2 ^ 51 + 6 := by
  have t (x) (h : x ≤ a + b) :
      |k * x * ((lo_lg (a + b) - lo_lg x : ℕ) - 2 ^ 56 * (log (a + b : ℕ) - log x))| ≤ (k * x * 8192 : ℝ) := by
    rcases x.eq_zero_or_pos with rfl | p
    --> h : 0 ≤ a + b
    --> ⊢ |↑k * ↑0 * (↑(lo_lg (a + b) - lo_lg 0) - 2 ^ 56 * (log ↑(a + b) - log ↑0))| ≤ ↑k * ↑0 * 8192
    · simp
    --> p : x > 0
    rw [abs_mul, abs_of_nonneg (by positivity)]
    --> ⊢ ↑k * ↑x * |↑(lo_lg (a + b) - lo_lg x) - 2 ^ 56 * (log ↑(a + b) - log ↑x)| ≤ ↑k * ↑x * 8192
    gcongr
    --> ⊢ |↑(lo_lg (a + b) - lo_lg x) - 2 ^ 56 * (log ↑(a + b) - log ↑x)| ≤ 8192
    refine sub_near ?_ (mul_nonneg (by simp) (sub_nonneg.2 (by gcongr)))
    --> ⊢ |↑(lo_lg (a + b)) - ↑(lo_lg x) - 2 ^ 56 * (log ↑(a + b) - log ↑x)| ≤ 8192
    have u := lg_near p (by omega)
    --> u : |↑(lo_lg x) - 2 ^ 56 * log ↑x| ≤ 4096
    have v := lg_near (by omega) l
    --> v : |↑(lo_lg (a + b)) - 2 ^ 56 * log ↑(a + b)| ≤ 4096
    rw [abs_le] at *
    --> u : -4096 ≤ ↑(lo_lg x) - 2 ^ 56 * log ↑x ∧ ↑(lo_lg x) - 2 ^ 56 * log ↑x ≤ 4096
    --> v : -4096 ≤ ↑(lo_lg (a + b)) - 2 ^ 56 * log ↑(a + b) ∧ ↑(lo_lg (a + b)) - 2 ^ 56 * log ↑(a + b) ≤ 4096
    --> ⊢ -8192 ≤ … ∧ ↑(lo_lg (a + b)) - ↑(lo_lg x) - 2 ^ 56 * (log ↑(a + b) - log ↑x) ≤ 8192
    constructor <;> linarith
  have u := t a (by simp)
  --> u : |↑k * ↑a * (↑(lo_lg (a + b) - lo_lg a) - 2 ^ 56 * (log ↑(a + b) - log ↑a))| ≤ ↑k * ↑a * 8192
  have v := t b (by simp)
  --> v : |↑k * ↑b * (↑(lo_lg (a + b) - lo_lg b) - 2 ^ 56 * (log ↑(a + b) - log ↑b))| ≤ ↑k * ↑b * 8192
  have w (x) := mul_near (k * x) (lo_lg (a + b) - lo_lg x)
  --> w : ∀ (x : ℕ), ↑(lo_mul (k * x) (lo_lg (a + b) - lo_lg x)) ≤ ↑(k * x) * ↑(lo_lg (a + b) - lo_lg x) / 2 ^ 64 ∧ ↑(k * x) * ↑(lo_lg (a + b) - lo_lg x) / 2 ^ 64 ≤ ↑(lo_mul (k * x) (lo_lg (a + b) - lo_lg x)) + 3
  rw [show lo_h k a b = lo_mul (k * a) (lo_lg (a + b) - lo_lg a) + lo_mul (k * b) (lo_lg (a + b) - lo_lg b) from rfl, h2_eq]
  --> ⊢ |↑(lo_mul (k * a) (lo_lg (a + b) - lo_lg a) + lo_mul (k * b) (lo_lg (a + b) - lo_lg b)) - ↑k * ((↑a + ↑b) * log (↑a + ↑b) - ↑a * log ↑a - ↑b * log ↑b) / 256| ≤ ↑k * (↑a + ↑b) / 2 ^ 51 + 6
  push_cast [abs_le] at *
  --> l : a + b < 18446744073709551616
  --> t : ∀ x ≤ a + b, -(↑k * ↑x * 8192) ≤ ↑k * ↑x * (↑(lo_lg (a + b) - lo_lg x) - 2 ^ 56 * (log (↑a + ↑b) - log ↑x)) ∧ ↑k * ↑x * (↑(lo_lg (a + b) - lo_lg x) - 2 ^ 56 * (log (↑a + ↑b) - log ↑x)) ≤ ↑k * ↑x * 8192
  --> u : -(↑k * ↑a * 8192) ≤ ↑k * ↑a * (↑(lo_lg (a + b) - lo_lg a) - 2 ^ 56 * (log (↑a + ↑b) - log ↑a)) ∧ ↑k * ↑a * (↑(lo_lg (a + b) - lo_lg a) - 2 ^ 56 * (log (↑a + ↑b) - log ↑a)) ≤ ↑k * ↑a * 8192
  --> v : -(↑k * ↑b * 8192) ≤ ↑k * ↑b * (↑(lo_lg (a + b) - lo_lg b) - 2 ^ 56 * (log (↑a + ↑b) - log ↑b)) ∧ ↑k * ↑b * (↑(lo_lg (a + b) - lo_lg b) - 2 ^ 56 * (log (↑a + ↑b) - log ↑b)) ≤ ↑k * ↑b * 8192
  --> w : ∀ (x : ℕ), … ≤ ↑k * ↑x * ↑(lo_lg (a + b) - lo_lg x) / 2 ^ 64 ∧ ↑k * ↑x * ↑(lo_lg (a + b) - lo_lg x) / 2 ^ 64 ≤ …
  --> ⊢ -(↑k * (↑a + ↑b) / 2 ^ 51 + 6) ≤ ↑(lo_mul (k * a) (lo_lg (a + b) - lo_lg a)) + ↑(lo_mul (k * b) (lo_lg (a + b) - lo_lg b)) - … ∧ ↑(lo_mul (k * a) (lo_lg (a + b) - lo_lg a)) + ↑(lo_mul (k * b) (lo_lg (a + b) - lo_lg b)) - ↑k * ((↑a + ↑b) * log (↑a + ↑b) - ↑a * log ↑a - ↑b * log ↑b) / 256 ≤ ↑k * (↑a + ↑b) / 2 ^ 51 + 6
  constructor <;> linarith [w a, w b]

theorem hlo_le (l : a + b < 2 ^ 64) : lo_hlo a b ≤ h2 a b := by
  have h := (abs_le.1 (h_near 1 l)).2
  --> h : ↑(lo_h 1 a b) - ↑1 * h2 ↑a ↑b / 256 ≤ ↑1 * (↑a + ↑b) / 2 ^ 51 + 6
  have d := div_mem (a + b) 2251799813685248
  --> d : ↑((a + b) / 2251799813685248) ≤ ↑(a + b) / ↑2251799813685248 ∧ ↑(a + b) / ↑2251799813685248 ≤ ↑((a + b) / 2251799813685248) + 1
  rw [lo_hlo, Nat.sub_eq_max_sub, Nat.cast_mul, Nat.cast_sub (le_max_right ..), max_def]
  --> ⊢ ↑256 * (↑(if lo_h 1 a b ≤ 7 + (a + b) / 2251799813685248 then 7 + (a + b) / 2251799813685248 else lo_h 1 a b) - ↑(7 + (a + b) / 2251799813685248)) ≤ h2 ↑a ↑b
  split <;> push_cast at * <;> linarith [h2_nonneg a.cast_nonneg b.cast_nonneg]

theorem mi_mem (a b c e : ℕ) : 0 ≤ lo_mi a b c e ∧ lo_mi a b c e ≤ h2 (a + c) (b + e) - (h2 a b + h2 c e) := by
  have p := sub_nonneg.2 (le_h2_add a.cast_nonneg b.cast_nonneg c.cast_nonneg e.cast_nonneg)
  --> p : 0 ≤ h2 (↑a + ↑c) (↑b + ↑e) - (h2 ↑a ↑b + h2 ↑c ↑e)
  have m := Nat.div_mul_le_self 18446744073709551615 (a + c + (b + e))
  --> m : 18446744073709551615 / (a + c + (b + e)) * (a + c + (b + e)) ≤ 18446744073709551615
  simp only [lo_mi]
  refine ⟨by positivity, ?_⟩
  --> ⊢ (if 18446744073709551615 / (a + c + (b + e)) = 0 then 0 else ↑(256 * (lo_h (18446744073709551615 / (a + c + (b + e))) (a + c) (b + e) - (lo_h (18446744073709551615 / (a + c + (b + e))) a b + lo_h (18446744073709551615 / (a + c + (b + e))) c e + lo_slack))) / ↑(18446744073709551615 / (a + c + (b + e)))) ≤ …
  generalize (_ / _ : ℕ) = k at *
  --> k : ℕ;  m : k * (a + c + (b + e)) ≤ 18446744073709551615
  --> ⊢ (if k = 0 then 0 else ↑(256 * (lo_h k (a + c) (b + e) - (lo_h k a b + lo_h k c e + lo_slack))) / ↑k) ≤ …
  split_ifs with z
  --> z : k = 0  ⊢ 0 ≤ h2 (↑a + ↑c) (↑b + ↑e) - (h2 ↑a ↑b + h2 ↑c ↑e)
  · exact p
  --> z : ¬k = 0
  --> ⊢ ↑(256 * (lo_h k (a + c) (b + e) - (lo_h k a b + lo_h k c e + lo_slack))) / ↑k ≤ h2 (↑a + ↑c) (↑b + ↑e) - (h2 ↑a ↑b + h2 ↑c ↑e)
  have := (Nat.le_mul_of_pos_left _ (by omega)).trans m
  --> this : a + c + (b + e) ≤ 18446744073709551615
  have u := (abs_le.1 (h_near (a := a + c) (b := b + e) k (by omega))).2
  --> u : ↑(lo_h k (a + c) (b + e)) - ↑k * h2 ↑(a + c) ↑(b + e) / 256 ≤ ↑k * (↑(a + c) + ↑(b + e)) / 2 ^ 51 + 6
  have v := (abs_le.1 (h_near (a := a) (b := b) k (by omega))).1
  --> v : -(↑k * (↑a + ↑b) / 2 ^ 51 + 6) ≤ ↑(lo_h k a b) - ↑k * h2 ↑a ↑b / 256
  have w := (abs_le.1 (h_near (a := c) (b := e) k (by omega))).1
  --> w : -(↑k * (↑c + ↑e) / 2 ^ 51 + 6) ≤ ↑(lo_h k c e) - ↑k * h2 ↑c ↑e / 256
  have s := ok.lo_enough
  --> s : 16500 ≤ lo_slack
  rify at m s
  --> m : ↑k * (↑a + ↑c + (↑b + ↑e)) ≤ 18446744073709551615;  s : 16500 ≤ ↑lo_slack
  rw [div_le_iff₀ (by positivity), Nat.sub_eq_max_sub, Nat.cast_mul, Nat.cast_sub (le_max_right ..), max_def]
  --> ⊢ ↑256 * (↑(if lo_h k (a + c) (b + e) ≤ lo_h k a b + lo_h k c e + lo_slack then lo_h k a b + lo_h k c e + lo_slack else lo_h k (a + c) (b + e)) - ↑…) ≤ (h2 (↑a + ↑c) (↑b + ↑e) - (h2 ↑a ↑b + h2 ↑c ↑e)) * ↑k
  split <;> push_cast at u ⊢ <;> linarith [mul_nonneg p k.cast_nonneg]

end

variable [ok : Hmm.Ok] {i j t : ℕ} {z : ℕ → ℕ} {Z : ℕ → ℝ}

theorem total_pos : 0 < ∑ i ∈ range lo_D, lo_pi i :=
  sum_pos (fun i h => (ok.lo_balance i (mem_range.1 h)).1) ⟨0, mem_range.2 ok.lo_total.1⟩

@[simps D A] def hmm : Chain where
  D := lo_D
  A c := lo_A c.toNat
  p i := lo_pi i / (∑ i ∈ range lo_D, lo_pi i : ℕ)
  A0 _ _ _ := by unfold lo_A; /-> ⊢ 0 ≤ ↑(lo_flow x✝².toNat x✝¹ x✝) / ↑(lo_pi x✝¹) -/ positivity
  p0 _ := by positivity
  row i h := by
    --> ⊢ ∑ j ∈ range lo_D, (lo_A false.toNat i j + lo_A true.toNat i j) = 1
    simp only [lo_A, ← add_div, ← sum_div]
    --> ⊢ (∑ i_1 ∈ range lo_D, (↑(lo_flow false.toNat i i_1) + ↑(lo_flow true.toNat i i_1))) / ↑(lo_pi i) = 1
    exact (div_eq_one_iff_eq (mod_cast (ok.lo_balance i h).1.ne')).2 (mod_cast rfl)
  col j h := by
    --> ⊢ ∑ i ∈ range lo_D, ↑(lo_pi i) / ↑(∑ i ∈ range lo_D, lo_pi i) * (lo_A false.toNat i j + lo_A true.toNat i j) = ↑(lo_pi j) / ↑(∑ i ∈ range lo_D, lo_pi i)
    rw [← (ok.lo_balance j h).2, Nat.cast_sum _ fun _ => _ + _, sum_div]
    --> ⊢ … = ∑ i ∈ range lo_D, ↑(lo_flow 0 i j + lo_flow 1 i j) / ↑(∑ i ∈ range lo_D, lo_pi i)
    refine sum_congr rfl fun i h => ?_
    --> h : i ∈ range lo_D
    --> ⊢ ↑(lo_pi i) / ↑(∑ i ∈ range lo_D, lo_pi i) * (lo_A false.toNat i j + lo_A true.toNat i j) = ↑(lo_flow 0 i j + lo_flow 1 i j) / ↑(∑ i ∈ range lo_D, lo_pi i)
    have := (ok.lo_balance i (mem_range.1 h)).1
    --> this : 0 < lo_pi i
    simp [lo_A, field]
  one := by rw [← sum_div, ← Nat.cast_sum, div_self (mod_cast total_pos.ne')]

theorem hmm_B (ht : t < 3) (hi : i < lo_D) (hj : j < lo_D) : hmm.B t i j = lo_A t i j := by
  interval_cases t <;> simp [Chain.B]
  --> ht : 2 < 3  ⊢ (if i = j then 1 else 0) = lo_A 2 i j
  split <;> simp [lo_A, ok.lo_stay, (ok.lo_balance j hj).1.ne', *]

theorem pi_le (i) : lo_pi i ≤ 2 ^ 63 * hmm.p i := by
  rw [show hmm.p i = _ / _ from rfl, mul_div_left_comm]
  --> ⊢ ↑(lo_pi i) ≤ ↑(lo_pi i) * (2 ^ 63 / ↑(∑ i ∈ range lo_D, lo_pi i))
  exact le_mul_of_one_le_right (by simp) ((one_le_div (mod_cast total_pos)).2 (mod_cast ok.lo_total.2))

def dot (r : ℕ) (z : ℕ → ℕ) : ℕ := ∑ e ∈ range (lo_deg r), lo_mul (lo_word (lo_row r + e)) (z (lo_word (lo_row r + e) % 4096))

theorem dot_le {r} {M : ℕ → ℝ} (hr : r < 6 * lo_D) (h : ∀ j < lo_D, lo_listed r j ≤ 18446744073709551616 * M j)
    (l : ∀ j < lo_D, z j ≤ Z j) : dot r z ≤ ∑ j ∈ range lo_D, M j * Z j := by
  rw [dot, ← sum_fiberwise_of_maps_to fun e h => mem_range.2 (ok.lo_state r hr e (mem_range.1 h)), Nat.cast_sum]
  --> ⊢ ∑ x ∈ range lo_D, ↑(∑ i ∈ range (lo_deg r) with lo_word (lo_row r + i) % 4096 = x, lo_mul (lo_word (lo_row r + i)) (z (lo_word (lo_row r + i) % 4096))) ≤ ∑ j ∈ range lo_D, M j * Z j
  refine sum_le_sum fun j hj => le_trans ?_ <| mul_le_mul_of_nonneg (a := (lo_listed r j : ℝ) / 2 ^ 64)
    (by linarith [h j (mem_range.1 hj)]) (l j (mem_range.1 hj)) (by positivity) (le_trans (by simp) (l j (mem_range.1 hj)))
  --> j : ℕ;  hj : j ∈ range lo_D
  --> ⊢ ↑(∑ i ∈ range (lo_deg r) with lo_word (lo_row r + i) % 4096 = j, …) ≤ ↑(lo_listed r j) / 2 ^ 64 * ↑(z j)
  simp only [lo_listed, ← sum_filter, Nat.cast_sum, sum_div, sum_mul]
  --> ⊢ ∑ x ∈ range (lo_deg r) with lo_word (lo_row r + x) % 4096 = j, ↑(lo_mul (lo_word (lo_row r + x)) (z (lo_word (lo_row r + x) % 4096))) ≤ ∑ i ∈ range (lo_deg r) with lo_word (lo_row r + i) % 4096 = j, ↑(lo_word (lo_row r + i)) / 2 ^ 64 * ↑(z j)
  refine sum_le_sum fun e h => (mul_near ..).1.trans ?_
  --> e : ℕ;  h : e ∈ {i ∈ range (lo_deg r) | lo_word (lo_row r + i) % 4096 = j}
  --> ⊢ ↑(lo_word (lo_row r + e)) * ↑(z (lo_word (lo_row r + e) % 4096)) / 2 ^ 64 ≤ ↑(lo_word (lo_row r + e)) / 2 ^ 64 * ↑(z j)
  rw [(mem_filter.1 h).2, mul_div_right_comm]

end
end Lo

end

section -- Lo.Tree



/-! The program for the entropy of the output. -/

namespace Lo
open Base Real Finset Numerics Chance
noncomputable section
set_option maxHeartbeats 400000

def stepT (B : ℕ → ℕ) (p c n : ℕ) : ℕ := lo_down (dot (6 * (n / 4) + n / 2 % 2) fun j => B (4 * j + 2 * c + n % 2)) p

def stepB (T T' : ℕ → ℕ) (p c n : ℕ) : ℕ := min (7 * (T' n / 4) + lo_down (T (4 * (n / 4) + 2 * ((n / 2 + c) % 2) + n % 2)) p / 4) 9223372036854775807

def pinned (B : ℕ → ℕ) (c : ℕ) : ℕ :=
  min (∑ i ∈ range lo_D, lo_mul (lo_pi i) (lo_hlo (B (4 * i + 2 * c)) (B (4 * i + 2 * c + 1)))) 2305843009213693951

def gapOf (B : ℕ → ℕ) (c : ℕ) : ℕ :=
  let mass (k) := ∑ i ∈ range lo_D, lo_mul (lo_pi i) (B (4 * i + 2 * c + k))
  lo_gap (mass 0) (mass 1) (pinned B c)

abbrev Level := ℕ → ℕ → ℝ → ℕ → ℕ → Draw → ℝ

def level (pin gap : ℕ → ℕ) (f : ℕ → Level) : Level := fun p q w th was d =>
  let total := gap 0 + gap 1
  let sure := if th < lo_rest total th then was else 0
  let odds (c) : ℕ := if sure = 1 then 65536 else lo_odds (gap c) total th
  let z : ℝ := ∑ c ∈ range 2, if (if c = 0 then randint d 0 65536 else 65535 - randint d 0 65536) < odds c then
    65536 / odds c * f c (pin c) (lo_down p p) (w * lo_fold p / 2) (lo_raise th (odds c) (gap c) (pin c)) sure (part d c) else 0
  if lo_fold p * (4 * (pin 0 + pin 1) + lo_down p p) < 8 * p + q then 0 else
    w * (lo_fold p * (4 * (pin 0 + pin 1) + lo_down p p) - (8 * p + q) : ℕ) + if sure = was then z else lo_bet z (lo_guess total th)

def Both (f : ℕ → Draw → ℝ) (b : ℝ) : Prop := Fair (f 0) b ∧ Gain (f 1) b

theorem level_ok {pin gap f p q w th b} (B : ℕ → ℝ) (h : ∀ c < 2, ∀ th, Both (f c (pin c) (lo_down p p) (w * lo_fold p / 2) th) (B c)) (hw : 0 ≤ w) (hb : 0 ≤ b)
    (l : w * (lo_fold p * (4 * ((pin 0 : ℕ) + pin 1) + lo_down p p) - (8 * (p : ℕ) + (q : ℕ))) + ∑ c ∈ range 2, B c ≤ b) : Both (level pin gap f p q w th) b := by
  have z (o : ℕ → ℕ) := Fair.sum fun c hc => (h c hc (lo_raise th (o c) (gap c) (pin c))).1.coin c (o c)
  --> z : ∀ (o : ℕ → ℕ), Fair (fun d => ∑ i ∈ range 2, if (if i = 0 then randint d 0 65536 else 65535 - randint d 0 65536) < o i then 65536 / ↑(o i) * f i (pin i) (lo_down p p) (w * ↑(lo_fold p) / 2) (lo_raise th (o i) (gap i) (pin i)) 0 (part d i) else 0) (∑ i ∈ range 2, B i)
  unfold Both level
  by_cases a : lo_fold p * (4 * (pin 0 + pin 1) + lo_down p p) < 8 * p + q <;> simp only [a, ↓reduceIte, ite_self, zero_ne_one]
  --> a : lo_fold p * (4 * (pin 0 + pin 1) + lo_down p p) < 8 * p + q
  --> ⊢ Fair (fun d => 0) b ∧ Gain (fun d => 0) b
  · exact ⟨.le (.const le_rfl) hb, .const hb⟩
  --> a : ¬lo_fold p * (4 * (pin 0 + pin 1) + lo_down p p) < 8 * p + q  ⊢ (long)
  rw [Nat.cast_sub (by omega)]
  refine ⟨.le (.add (.const (mul_nonneg hw (sub_nonneg.2 (by gcongr 1; omega)))) (z _)) (by simpa), .le (.const_add ?_ _) (by simpa using l)⟩
  by_cases s : th < lo_rest (gap 0 + gap 1) th <;> simp only [s, ↓reduceIte, zero_ne_one]
  --> s : th < lo_rest (gap 0 + gap 1) th
  --> ⊢ Gain (fun d => ∑ x ∈ range 2, if (if x = 0 then randint d 0 65536 else 65535 - randint d 0 65536) < 65536 then 65536 / ↑65536 * f x (pin x) (lo_down p p) (w * ↑(lo_fold p) / 2) (lo_raise th 65536 (gap x) (pin x)) 1 (part d x) else 0) (∑ c ∈ range 2, B c)
  · have this (c d) : (if c = 0 then randint d 0 65536 else 65535 - randint d 0 65536) < 65536 := by
      split; /-> h✝ : c = 0  ⊢ randint d 0 65536 < 65536 -/ exacts [randint_lt _ _ (by simp), by omega]
    generalize lo_raise th _ = th'
    --> th' : ℕ → ℕ → ℕ
    --> ⊢ Gain (fun d => ∑ x ∈ range 2, if … then 65536 / ↑65536 * f x (pin x) (lo_down p p) (w * ↑(lo_fold p) / 2) (th' (gap x) (pin x)) 1 (part d x) else 0) (∑ c ∈ range 2, B c)
    simpa [this] using Gain.sum fun c hc => (h c hc (th' (gap c) (pin c))).2
  --> s : ¬th < lo_rest (gap 0 + gap 1) th
  --> ⊢ Gain (fun d => lo_bet (∑ x ∈ range 2, if (if x = 0 then randint d 0 65536 else 65535 - randint d 0 65536) < lo_odds (gap x) (gap 0 + gap 1) th then 65536 / ↑(lo_odds (gap x) (gap 0 + gap 1) th) * f x (pin x) (lo_down p p) (w * ↑(lo_fold p) / 2) (lo_raise th (lo_odds (gap x) (gap 0 + gap 1) th) (gap x) (pin x)) 0 (part d x) else 0) (lo_guess (gap 0 + gap 1) th)) (∑ c ∈ range 2, B c)
  · exact (z _).gain _

def grow : ℕ → (ℕ → ℕ) → (ℕ → ℕ) → ℕ → Level
  | 0, _, _, _ => 0
  | n + 1, T, B, c => fun p => let T' := stepT B p c; let B' := stepB T T' p c; level (pinned B') (gapOf B') (grow n T' B') p

theorem grow_succ {n T B c p q w th s d} (T' B' pin gap f) (h1 : T' = stepT B p c) (h2 : B' = stepB T T' p c) (h3 : pin = pinned B')
    (h4 : gap = gapOf B') (h5 : f = grow n T' B') : level pin gap f p q w th s d = grow (n + 1) T B c p q w th s d := by
  subst_vars; /-> ⊢ level (pinned (stepB T (stepT B p c) p c)) (gapOf (stepB T (stepT B p c) p c)) (grow n (stepT B p c) (stepB T (stepT B p c) p c)) p q w th s d = grow (n + 1) T B c p q w th s d -/ rfl

theorem tree_eq (v) : lo_tree v = fun d =>
    let p := pinned (lo_B9 (v / 2)) (v % 2)
    let q := pinned (lo_B8 (v / 2 / 2)) (v / 2 % 2)
    let w := lo_unit / 36893488147419103232
    w * (8 * p + q : ℕ) + grow 36 (lo_T9 (v / 2)) (lo_B9 (v / 2)) (v % 2) p q w (8192 * lo_down lo_cut p) 1 d := by
  ext d
  --> d : Draw  ⊢ lo_tree v d = …
  unfold lo_tree
  extract_lets -underBinder +onlyGivenNames f
  --> f : ℕ → ℕ → ℕ → ℝ → ℕ → ℕ → Draw → ℝ  ⊢ (long)
  suffices f = grow 36 (lo_T9 (v / 2)) (lo_B9 (v / 2)) by clear_value f; revert f; exact id fun f e => by rw [← e]; /-> e : f = grow 36 (lo_T9 (v / 2)) (lo_B9 (v / 2))  ⊢ (long) -/ rfl
  conv_lhs => whnf
  clear f
  -- `id` keeps the kernel from seeing the values, which it would unfold exponentially often.
  iterate 36
    funext c p q w th s d
    extract_lets -underBinder -merge +onlyGivenNames T B pin gap f
    refine .trans (by clear_value f; revert f; exact id fun _ => rfl) (grow_succ T B pin gap f rfl rfl rfl rfl ?_)
    conv_lhs => whnf
    generalize T = T', B = B'
    clear f gap pin B T
    revert T' B'
    refine id fun T B => ?_
  --> w✝³⁴ : ℝ;  T✝³⁴ B✝³⁴ : ℕ → ℕ;  w✝³³ : ℝ;  T✝³³ B✝³³ : ℕ → ℕ;  w✝³² : ℝ;  T✝³² B✝³² : ℕ → ℕ;  w✝³¹ : ℝ
  --> T✝³¹ B✝³¹ : ℕ → ℕ;  w✝³⁰ : ℝ;  T✝³⁰ B✝³⁰ : ℕ → ℕ;  w✝²⁹ : ℝ;  T✝²⁹ B✝²⁹ : ℕ → ℕ;  w✝²⁸ : ℝ
  --> T✝²⁸ B✝²⁸ : ℕ → ℕ;  w✝²⁷ : ℝ;  T✝²⁷ B✝²⁷ : ℕ → ℕ;  w✝²⁶ : ℝ;  T✝²⁶ B✝²⁶ : ℕ → ℕ;  w✝²⁵ : ℝ
  --> T✝²⁵ B✝²⁵ : ℕ → ℕ;  w✝²⁴ : ℝ;  T✝²⁴ B✝²⁴ : ℕ → ℕ;  w✝²³ : ℝ;  T✝²³ B✝²³ : ℕ → ℕ;  w✝²² : ℝ
  --> T✝²² B✝²² : ℕ → ℕ;  w✝²¹ : ℝ;  T✝²¹ B✝²¹ : ℕ → ℕ;  w✝²⁰ : ℝ;  T✝²⁰ B✝²⁰ : ℕ → ℕ;  w✝¹⁹ : ℝ
  --> T✝¹⁹ B✝¹⁹ : ℕ → ℕ;  w✝¹⁸ : ℝ;  T✝¹⁸ B✝¹⁸ : ℕ → ℕ;  w✝¹⁷ : ℝ;  T✝¹⁷ B✝¹⁷ : ℕ → ℕ;  w✝¹⁶ : ℝ
  --> T✝¹⁶ B✝¹⁶ : ℕ → ℕ;  w✝¹⁵ : ℝ;  T✝¹⁵ B✝¹⁵ : ℕ → ℕ;  w✝¹⁴ : ℝ;  T✝¹⁴ B✝¹⁴ : ℕ → ℕ;  w✝¹³ : ℝ
  --> T✝¹³ B✝¹³ : ℕ → ℕ;  w✝¹² : ℝ;  T✝¹² B✝¹² : ℕ → ℕ;  w✝¹¹ : ℝ;  T✝¹¹ B✝¹¹ : ℕ → ℕ;  w✝¹⁰ : ℝ
  --> T✝¹⁰ B✝¹⁰ : ℕ → ℕ;  w✝⁹ : ℝ;  T✝⁹ B✝⁹ : ℕ → ℕ;  w✝⁸ : ℝ;  T✝⁸ B✝⁸ : ℕ → ℕ;  w✝⁷ : ℝ;  T✝⁷ B✝⁷ : ℕ → ℕ
  --> w✝⁶ : ℝ;  T✝⁶ B✝⁶ : ℕ → ℕ;  w✝⁵ : ℝ;  T✝⁵ B✝⁵ : ℕ → ℕ;  w✝⁴ : ℝ;  T✝⁴ B✝⁴ : ℕ → ℕ;  w✝³ : ℝ
  --> T✝³ B✝³ : ℕ → ℕ;  w✝² : ℝ;  T✝² B✝² : ℕ → ℕ;  w✝¹ : ℝ;  T✝¹ B✝¹ : ℕ → ℕ;  w✝ : ℝ;  T✝ B✝ : ℕ → ℕ
  --> c p q : ℕ;  w : ℝ;  th s : ℕ;  T B : ℕ → ℕ  ⊢ (fun c36 p36 q36 w36 th36 sure36 d36 => 0) = grow 0 T B
  rfl

variable [ok : Hmm.Ok] {T B : ℕ → ℕ} {c q : ℕ} {K : ℝ} {s : ℕ → St}

theorem dot_mv {z : ℕ → ℕ} {b i} (hi : i < lo_D) (hc : c < 2) (l : ∀ j < lo_D, z j ≤ K * b j) :
    dot (6 * i + c) z ≤ K * hmm.mv (c == 1) b i :=
  (dot_le (by omega) (fun j hj => (ok.lo_lists i hi j hj c (by omega)).1) l).trans <| by
    --> ⊢ ∑ j ∈ range lo_D, lo_A c i j * (K * b j) ≤ K * hmm.mv (c == 1) b i
    interval_cases c <;> simp [Chain.mv, mul_sum, mul_left_comm]

/-- The tables, at symbol `c` and scale `K`, are below the weights `s k` that follow the first symbol `k`. -/
structure Rep (T B : ℕ → ℕ) (c q : ℕ) (K : ℝ) (s : ℕ → St) : Prop where
  K0 : 0 ≤ K
  s0 : ∀ k, 0 ≤ s k
  small : ∀ n, B n ≤ 9223372036854775807
  B : ∀ k < 2, ∀ i < lo_D, B (4 * i + 2 * c + k) ≤ 2 * K * (s k).1 i
  T : ∀ k < 2, ∀ i < lo_D, ∀ a < 2, T (4 * i + 2 * ((a + c) % 2) + k) ≤ K * (s k).2 (a == 1) i
  q : 2 * q ≤ K * ∑ a, hmm.pin ((s 0).2 a) ((s 1).2 a)

theorem Rep.pin (h : Rep T B c q K s) : pinned B c ≤ K * hmm.pin (s 0).1 (s 1).1 := by
  grw [pinned, min_le_left, Nat.cast_sum, Chain.pin, Chain.avg, mul_sum]
  --> ⊢ ∑ x ∈ range lo_D, ↑(lo_mul (lo_pi x) (lo_hlo (B (4 * x + 2 * c)) (B (4 * x + 2 * c + 1)))) ≤ ∑ i ∈ range hmm.D, K * (hmm.p i * h2 ((s 0).1 i) ((s 1).1 i))
  refine sum_le_sum fun i hi => (mul_near ..).1.trans ?_
  --> i : ℕ;  hi : i ∈ range lo_D
  --> ⊢ ↑(lo_pi i) * ↑(lo_hlo (B (4 * i + 2 * c)) (B (4 * i + 2 * c + 1))) / 2 ^ 64 ≤ …
  have b (k hk) := h.B k hk i (mem_range.1 hi)
  --> b : ∀ k < 2, ↑(B (4 * i + 2 * c + k)) ≤ 2 * K * (s k).1 i
  have l := (hlo_le ((add_le_add (h.small _) (h.small _)).trans_lt (by simp))).trans <|
    h2_mono (by simp) (by simp) (b 0 two_pos) (b 1 one_lt_two)
  --> l : ↑(lo_hlo (B (4 * i + 2 * c + 0)) (B (4 * i + 2 * c + 1))) ≤ h2 (2 * K * (s 0).1 i) (2 * K * (s 1).1 i)
  rw [h2_mul, add_zero] at l
  --> l : ↑(lo_hlo (B (4 * i + 2 * c)) (B (4 * i + 2 * c + 1))) ≤ 2 * K * h2 ((s 0).1 i) ((s 1).1 i)
  linarith [mul_le_mul (pi_le i) l (by simp) (by simp [hmm.p0])]

theorem entry {k} (hk : k < 2) (hc : c < 2) (i) :
    (4 * i + 2 * c + k) / 4 = i ∧ (4 * i + 2 * c + k) / 2 % 2 = c ∧ (4 * i + 2 * c + k) % 2 = k := by omega

theorem quarter (a b : ℕ) : (min (a / 4) b : ℕ) ≤ (a / 4 : ℝ) := (Nat.cast_le.2 (min_le_left ..)).trans Nat.cast_div_le

theorem fold_pos (p) : 0 < lo_fold p := by rw [lo_fold]; /-> ⊢ 0 < if 13510798882111488 < p then 2 else 1 -/ split <;> simp

theorem down_le {x : ℕ} {y} (h : x ≤ K * y) (p) : lo_down x p ≤ K / lo_fold p * y := by
  rw [lo_down, lo_fold]; split
  --> h✝ : 13510798882111488 < p  ⊢ ↑(x / 2) ≤ K / ↑2 * y
  · grw [Nat.cast_div_le]; push_cast; /-> ⊢ ↑x / 2 ≤ K / 2 * y -/ linarith
  --> h✝ : ¬13510798882111488 < p  ⊢ ↑x ≤ K / ↑1 * y
  · simpa

theorem Rep.next (h : Rep T B c q K s) {a} (ha : a < 2) (p) :
    Rep (stepT B p c) (stepB T (stepT B p c) p c) a (lo_down (pinned B c) p) (2 * K / lo_fold p) fun k => hmm.next (a == 1) (s k) := by
  have t (k hk i) (hi : i < lo_D) (e) (he : e < 2) := down_le (dot_mv hi he (h.B k hk)) p
  --> t : ∀ k < 2, ∀ i < lo_D, ∀ e < 2, ↑(lo_down (dot (6 * i + e) fun j => B (4 * j + 2 * c + k)) p) ≤ 2 * K / ↑(lo_fold p) * hmm.mv (e == 1) (s k).1 i
  have := h.K0
  --> this : 0 ≤ K
  refine ⟨by positivity, fun k => hmm.next_nonneg (h.s0 k) _, fun _ => min_le_right .., fun k hk i hi => ?_, fun k hk i hi e he => ?_, ?_⟩
  --> k : ℕ;  hk : k < 2;  i : ℕ;  hi : i < lo_D
  --> ⊢ ↑(stepB T (stepT B p c) p c (4 * i + 2 * a + k)) ≤ 2 * (2 * K / ↑(lo_fold p)) * (hmm.next (a == 1) (s k)).1 i
  · grw [stepB, min_le_left, ← Nat.mod_add_mod, Nat.cast_add, Nat.cast_mul, Nat.cast_div_le, Nat.cast_div_le]
    --> ⊢ ↑7 * (↑(stepT B p c (4 * i + 2 * a + k)) / ↑4) + ↑(lo_down (T (4 * ((4 * i + 2 * a + k) / 4) + 2 * (((4 * i + 2 * a + k) / 2 % 2 + c) % 2) + (4 * i + 2 * a + k) % 2)) p) / ↑4 ≤ …
    push_cast [stepT, entry hk ha, Chain.next]
    --> ⊢ 7 * (↑(lo_down (dot (6 * i + a) fun j => B (4 * j + 2 * c + k)) p) / 4) + ↑(lo_down (T (4 * i + 2 * ((a + c) % 2) + k)) p) / 4 ≤ 2 * (2 * K / ↑(lo_fold p)) * (7 / 8 * hmm.mv (a == 1) (s k).1 i + 1 / 16 * (s k).2 (a == 1) i)
    linear_combination 7 / 4 * t k hk i hi a ha + 1 / 4 * down_le (h.T k hk i hi a ha) p
  --> k : ℕ;  hk : k < 2;  i : ℕ;  hi : i < lo_D;  e : ℕ;  he : e < 2
  --> ⊢ ↑(stepT B p c (4 * i + 2 * ((e + a) % 2) + k)) ≤ 2 * K / ↑(lo_fold p) * (hmm.next (a == 1) (s k)).2 (e == 1) i
  · have m := (e + a).mod_lt two_pos
    --> m : (e + a) % 2 < 2
    simp only [stepT, entry hk m]
    --> ⊢ ↑(lo_down (dot (6 * i + (e + a) % 2) fun j => B (4 * j + 2 * c + k)) p) ≤ …
    interval_cases e <;> interval_cases a <;> exact t k hk i hi _ m
  --> ⊢ 2 * ↑(lo_down (pinned B c) p) ≤ 2 * K / ↑(lo_fold p) * ∑ a_1, hmm.pin ((hmm.next (a == 1) (s 0)).2 a_1) ((hmm.next (a == 1) (s 1)).2 a_1)
  · grw [down_le h.pin, hmm.pin_le_mv (h.s0 0).1 (h.s0 1).1]
    --> ⊢ 2 * (K / ↑(lo_fold p) * ∑ c, hmm.pin (hmm.mv c (s 0).1) (hmm.mv c (s 1).1)) ≤ …
    cases a == 1 <;> simp [Chain.next, mul_assoc, mul_div_assoc, add_comm]

theorem grow_ok (n) (h : Rep T B c q K s) {w} (hw : 0 ≤ w) (th) :
    Both (grow n T B c (pinned B c) q w th) (w * (8 * K * hmm.V n (s 0) (s 1) - (8 * pinned B c + q))) := by
  induction n using Nat.strong_induction_on generalizing T B c q K s w th with | _ n ih
  --> ih : ∀ m < n, ∀ {T B : ℕ → ℕ} {c q : ℕ} {K : ℝ} {s : ℕ → St}, Rep T B c q K s → ∀ {w : ℝ}, 0 ≤ w → ∀ (th : ℕ), Both (grow m T B c (pinned B c) q w th) (w * (8 * K * hmm.V m (s 0) (s 1) - (8 * ↑(pinned B c) + ↑q)))
  have l := mul_le_mul_of_nonneg_left (hmm.pins_le_V n (s 0) (s 1)) h.K0
  --> l : K * hmm.pins (s 0) (s 1) ≤ K * hmm.V n (s 0) (s 1)
  replace l : 0 ≤ w * (8 * K * hmm.V n (s 0) (s 1) - (8 * pinned B c + q)) :=
    mul_nonneg hw (by rw [Chain.pins] at l; /-> l : K * (hmm.pin (s 0).1 (s 1).1 + 1 / 16 * ∑ a, hmm.pin ((s 0).2 a) ((s 1).2 a)) ≤ K * hmm.V n (s 0) (s 1)  ⊢ 0 ≤ 8 * K * hmm.V n (s 0) (s 1) - (8 * ↑(pinned B c) + ↑q) -/ linarith [h.pin, h.q])
  rcases n with _ | n
  --> ih : ∀ m < 0, ∀ {T B : ℕ → ℕ} {c q : ℕ} {K : ℝ} {s : ℕ → St}, Rep T B c q K s → ∀ {w : ℝ}, 0 ≤ w → ∀ (th : ℕ), Both (grow m T B c (pinned B c) q w th) (w * (8 * K * hmm.V m (s 0) (s 1) - (8 * ↑(pinned B c) + ↑q)))
  --> l : 0 ≤ w * (8 * K * hmm.V 0 (s 0) (s 1) - (8 * ↑(pinned B c) + ↑q))
  --> ⊢ Both (grow 0 T B c (pinned B c) q w th) (w * (8 * K * hmm.V 0 (s 0) (s 1) - (8 * ↑(pinned B c) + ↑q)))
  · exact ⟨.le (.const le_rfl) l, .const l⟩
  --> ih : ∀ m < n + 1, …;  l : 0 ≤ w * (8 * K * hmm.V (n + 1) (s 0) (s 1) - (8 * ↑(pinned B c) + ↑q))
  --> ⊢ Both (grow (n + 1) T B c (pinned B c) q w th) (w * (8 * K * hmm.V (n + 1) (s 0) (s 1) - (8 * ↑(pinned B c) + ↑q)))
  refine level_ok _ (fun a ha => ih n (by simp) (h.next ha _) (by positivity)) hw l ?_
  have := h.K0
  --> this : 0 ≤ K  ⊢ (long)
  grw [Chain.V, ← le_max_right]
  have := fold_pos (pinned B c)
  --> this : 0 < lo_fold (pinned B c)  ⊢ (long)
  apply le_of_eq; simp [sum_range_succ]; field_simp; ring

def Top (t : ℕ) (T B : ℕ → ℕ → ℕ) (q : ℕ → ℕ) : Prop := ∃ s : ℕ → ℕ → St,
  (∀ v < 2 ^ t, Rep (T (v / 2)) (B (v / 2)) (v % 2) (q v) (2 ^ (53 + t)) (s v)) ∧
    ∀ n, ∑ v ∈ range (2 ^ t), hmm.V n (s v 0) (s v 1) ≤ hmm.root (t + n)

theorem top_zero : Top 0 lo_T0 lo_B0 0 := by
  have p := hmm.next_nonneg zero_le_one
  --> p : ∀ (a : Bool), 0 ≤ hmm.next a 1
  have t (k) (hk : k < 2) (i) (hi : i < lo_D) (a) (ha : a < 2) : lo_T0 0 (4 * i + 2 * a + k) ≤ 2 ^ 53 * hmm.mv ((k == 1) ^^ a == 1) 1 i := by
    rw [show ∀ n, lo_T0 0 n = dot (6 * (n / 4) + (n / 2 + n) % 2) fun _ => 9007199254740992 from fun _ => rfl, Nat.add_mod]
    --> ⊢ ↑(dot (6 * ((4 * i + 2 * a + k) / 4) + ((4 * i + 2 * a + k) / 2 % 2 + (4 * i + 2 * a + k) % 2) % 2) fun x => 9007199254740992) ≤ …
    simp only [entry hk ha]
    --> ⊢ ↑(dot (6 * i + (a + k) % 2) fun x => 9007199254740992) ≤ 2 ^ 53 * hmm.mv (k == 1 ^^ a == 1) 1 i
    have := dot_mv (z := fun _ => 9007199254740992) (K := 2 ^ 53) (b := 1) hi ((a + k).mod_lt two_pos) (by norm_num)
    --> this : ↑(dot (6 * i + (a + k) % 2) fun x => 9007199254740992) ≤ 2 ^ 53 * hmm.mv ((a + k) % 2 == 1) 1 i
    interval_cases k <;> interval_cases a <;> exact this
  refine ⟨fun _ k => hmm.next (k == 1) 1, fun v h => ?_, by simp [Chain.root]⟩
  --> v : ℕ;  h : v < 2 ^ 0
  --> ⊢ Rep (lo_T0 (v / 2)) (lo_B0 (v / 2)) (v % 2) (0 v) (2 ^ (53 + 0)) ((fun x k => hmm.next (k == 1) 1) v)
  obtain rfl : v = 0 := by omega
  --> ⊢ Rep (lo_T0 (0 / 2)) (lo_B0 (0 / 2)) (0 % 2) (0 0) (2 ^ (53 + 0)) ((fun x k => hmm.next (k == 1) 1) 0)
  refine ⟨by simp, fun _ => p _, fun _ => min_le_right .., fun k hk i hi => ?_, fun k hk i hi a ha => ?_, ?_⟩
  --> k : ℕ;  hk : k < 2;  i : ℕ;  hi : i < lo_D
  --> ⊢ ↑(lo_B0 (0 / 2) (4 * i + 2 * (0 % 2) + k)) ≤ 2 * 2 ^ (53 + 0) * ((fun x k => hmm.next (k == 1) 1) 0 k).1 i
  · have := t k hk i hi 0 two_pos
    --> this : ↑(lo_T0 0 (4 * i + 2 * 0 + k)) ≤ 2 ^ 53 * hmm.mv (k == 1 ^^ 0 == 1) 1 i
    grw [lo_B0, quarter]
    --> ⊢ ↑(4503599627370496 + 7 * lo_T0 (0 / 2) (4 * ((4 * i + 2 * (0 % 2) + k) / 4) + (4 * i + 2 * (0 % 2) + k) % 2)) / 4 ≤ …
    simp only [Nat.zero_mod, entry hk two_pos]
    --> ⊢ ↑(4503599627370496 + 7 * lo_T0 (0 / 2) (4 * i + k)) / 4 ≤ 2 * 2 ^ (53 + 0) * (hmm.next (k == 1) 1).1 i
    simp [Chain.next] at this ⊢; /-> this : ↑(lo_T0 0 (4 * i + k)) ≤ 2 ^ 53 * hmm.mv (k == 1) 1 i  ⊢ (4503599627370496 + 7 * ↑(lo_T0 0 (4 * i + k))) / 4 ≤ 2 * 2 ^ 53 * (7 / 8 * hmm.mv (k == 1) 1 i + 16⁻¹) -/ linarith
  --> k : ℕ;  hk : k < 2;  i : ℕ;  hi : i < lo_D;  a : ℕ;  ha : a < 2
  --> ⊢ ↑(lo_T0 (0 / 2) (4 * i + 2 * ((a + 0 % 2) % 2) + k)) ≤ 2 ^ (53 + 0) * ((fun x k => hmm.next (k == 1) 1) 0 k).2 (a == 1) i
  · rw [show (a + 0 % 2) % 2 = a by omega]; /-> ⊢ ↑(lo_T0 (0 / 2) (4 * i + 2 * a + k)) ≤ 2 ^ (53 + 0) * ((fun x k => hmm.next (k == 1) 1) 0 k).2 (a == 1) i -/ exact t k hk i hi a ha
  --> ⊢ 2 * ↑(0 0) ≤ 2 ^ (53 + 0) * ∑ a, hmm.pin (((fun x k => hmm.next (k == 1) 1) 0 0).2 a) (((fun x k => hmm.next (k == 1) 1) 0 1).2 a)
  · refine le_trans (by simp) <| mul_nonneg (by simp) <| sum_nonneg fun a _ => ?_
    --> a : Bool;  x✝ : a ∈ univ
    --> ⊢ 0 ≤ hmm.pin (((fun x k => hmm.next (k == 1) 1) 0 0).2 a) (((fun x k => hmm.next (k == 1) 1) 0 1).2 a)
    rw [Chain.pin, Chain.avg]
    --> ⊢ 0 ≤ ∑ i ∈ range hmm.D, hmm.p i * h2 (… a i) (… a i)
    exact sum_nonneg fun i _ => mul_nonneg (hmm.p0 i) (h2_nonneg ((p _).2 a i) ((p _).2 a i))

theorem Top.succ {t T B q} (h : Top t T B q) (T' B') (a : T' = fun v => stepT (B (v / 2)) 0 (v % 2) := by rfl)
    (b : B' = fun v => stepB (T (v / 2)) (T' v) 0 (v % 2) := by rfl) : Top (t + 1) T' B' fun v => pinned (B (v / 2 / 2)) (v / 2 % 2) := by
  obtain ⟨s, r, l⟩ := h
  --> s : ℕ → ℕ → St;  r : ∀ v < 2 ^ t, Rep (T (v / 2)) (B (v / 2)) (v % 2) (q v) (2 ^ (53 + t)) (s v)
  --> l : ∀ (n : ℕ), ∑ v ∈ range (2 ^ t), hmm.V n (s v 0) (s v 1) ≤ hmm.root (t + n)
  subst a b
  --> ⊢ Top (t + 1) (fun v => stepT (B (v / 2)) 0 (v % 2)) (fun v => stepB (T (v / 2)) ((fun v => stepT (B (v / 2)) 0 (v % 2)) v) 0 (v % 2)) …
  refine ⟨fun v k => hmm.next (v % 2 == 1) (s (v / 2) k), fun v h => ?_, fun n => le_trans ?_ ((l (n + 1)).trans (by ring_nf; /-> n : ℕ  ⊢ hmm.root (1 + t + n) ≤ hmm.root (1 + t + n) -/ rfl))⟩
  --> v : ℕ;  h : v < 2 ^ (t + 1)
  --> ⊢ Rep (… (v / 2)) (… (v / 2)) (v % 2) ((fun v => pinned (B (v / 2 / 2)) (v / 2 % 2)) v) (2 ^ (53 + (t + 1))) ((fun v k => hmm.next (v % 2 == 1) (s (v / 2) k)) v)
  · rw [← add_assoc, pow_succ']; /-> ⊢ Rep … … (v % 2) … (2 * 2 ^ (53 + t)) … -/ simpa [lo_fold, lo_down] using (r (v / 2) (by omega)).next (v.mod_lt two_pos) 0
  --> n : ℕ
  --> ⊢ ∑ v ∈ range (2 ^ (t + 1)), hmm.V n ((fun v k => hmm.next (v % 2 == 1) (s (v / 2) k)) v 0) ((fun v k => hmm.next (v % 2 == 1) (s (v / 2) k)) v 1) ≤ ∑ v ∈ range (2 ^ t), hmm.V (n + 1) (s v 0) (s v 1)
  rw [pow_succ', sum_sites]
  --> ⊢ ∑ j ∈ range (2 ^ t), (hmm.V n (… (2 * j) 0) (… (2 * j) 1) + hmm.V n ((fun v k => hmm.next (v % 2 == 1) (s (v / 2) k)) (2 * j + 1) 0) ((fun v k => hmm.next (v % 2 == 1) (s (v / 2) k)) (2 * j + 1) 1)) ≤ …
  refine sum_le_sum fun v _ => le_max_of_le_right ?_
  --> v : ℕ;  x✝ : v ∈ range (2 ^ t)
  --> ⊢ hmm.V n (… (2 * v) 0) (… (2 * v) 1) + hmm.V n (… (2 * v + 1) 0) (… (2 * v + 1) 1) ≤ ∑ a, hmm.V n (hmm.next a (s v 0)) (hmm.next a (s v 1))
  simp [show (2 * v + 1) / 2 = v by omega]; /-> ⊢ hmm.V n (hmm.next false (s v 0)) (hmm.next false (s v 1)) + hmm.V n (hmm.next true (s v 0)) (hmm.next true (s v 1)) ≤ hmm.V n (hmm.next true (s v 0)) (hmm.next true (s v 1)) + hmm.V n (hmm.next false (s v 0)) (hmm.next false (s v 1)) -/ linarith

theorem entropy_ok (h : 0 < lo_unit) : Gain lo_entropy (lo_unit * hmm.root (9 + 36)) := by
  obtain ⟨s, r, l⟩ := top_zero.succ lo_T1 lo_B1 |>.succ lo_T2 lo_B2 |>.succ lo_T3 lo_B3 |>.succ lo_T4 lo_B4 |>.succ lo_T5 lo_B5
    |>.succ lo_T6 lo_B6 |>.succ lo_T7 lo_B7 |>.succ lo_T8 lo_B8 |>.succ lo_T9 lo_B9
  --> s : ℕ → ℕ → St
  --> r : ∀ v < 2 ^ (0 + 1 + 1 + 1 + 1 + 1 + 1 + 1 + 1 + 1), Rep (lo_T9 (v / 2)) (lo_B9 (v / 2)) (v % 2) ((fun v => pinned (lo_B8 (v / 2 / 2)) (v / 2 % 2)) v) (2 ^ (53 + (0 + 1 + 1 + 1 + 1 + 1 + 1 + 1 + 1 + 1))) (s v)
  --> l : ∀ (n : ℕ), ∑ v ∈ range (2 ^ (0 + 1 + 1 + 1 + 1 + 1 + 1 + 1 + 1 + 1)), hmm.V n (s v 0) (s v 1) ≤ hmm.root (0 + 1 + 1 + 1 + 1 + 1 + 1 + 1 + 1 + 1 + n)
  refine .le (.sum (G := lo_tree) fun v hv => ?_) ((mul_sum ..).ge.trans (mul_le_mul_of_nonneg_left (l 36) h.le))
  --> v : ℕ;  hv : v < 512  ⊢ Gain (lo_tree v) (lo_unit * hmm.V 36 (s v 0) (s v 1))
  rw [tree_eq]
  --> ⊢ Gain (fun d => have p := pinned (lo_B9 (v / 2)) (v % 2); have q := pinned (lo_B8 (v / 2 / 2)) (v / 2 % 2); have w := lo_unit / 36893488147419103232; w * ↑(8 * p + q) + grow 36 (lo_T9 (v / 2)) (lo_B9 (v / 2)) (v % 2) p q w (8192 * lo_down lo_cut p) 1 d) …
  exact ((grow_ok 36 (r v hv) (by positivity) _).2.const_add _).le (by push_cast; /-> ⊢ lo_unit / 36893488147419103232 * (8 * ↑(pinned (lo_B9 (v / 2)) (v % 2)) + ↑(pinned (lo_B8 (v / 2 / 2)) (v / 2 % 2))) + lo_unit / 36893488147419103232 * (8 * 2 ^ 62 * hmm.V 36 (s v 0) (s v 1) - (8 * ↑(pinned (lo_B9 (v / 2)) (v % 2)) + ↑(pinned (lo_B8 (v / 2 / 2)) (v / 2 % 2)))) ≤ lo_unit * hmm.V 36 (s v 0) (s v 1) -/ linarith)

end
end Lo

end

section -- Lo.Hidden



/-! What a walker knows of the hidden state. -/

namespace Lo
open Base Real Finset Numerics Chance Prob
noncomputable section
set_option maxHeartbeats 400000
attribute [local irreducible] lo_item lo_moved lo_norm
variable [ok : Rows.Ok]

def move (t : ℕ) : Module.End ℝ (ℕ → ℝ) := .pi fun i => ∑ j ∈ range lo_D, hmm.B t i j • .proj j

/-- The sum of a function of the hidden state, with the weights that row `r` has after word `w`. -/
def given (r w : ℕ) : (ℕ → ℝ) →ₗ[ℝ] ℝ :=
  if w < 2 then ∑ e ∈ range (lo_len r), (lo_item (lo_begin r + e) / 65536 : ℝ) • .proj (lo_item (lo_begin r + e) % 4096)
  else given r (w / 2) ∘ₗ move (w % 2)

def Under (r w : ℕ) (Z : Draw → ℝ) (f : ℕ → ℝ) : Prop := ∃ B, Fair Z B ∧ lo_P r w * B ≤ given r w f

def Plus (f : ℕ → ℝ) : Prop := ∀ i < lo_D, 0 ≤ f i

variable {r w i t : ℕ} {f g : ℕ → ℝ} {a : ℝ} {Z Y : Draw → ℝ}

theorem move_eq : move t f i = ∑ j ∈ range lo_D, hmm.B t i j * f j := by simp [move]

theorem given_one (h : w < 2 := by simp) :
    given r w f = ∑ e ∈ range (lo_len r), lo_item (lo_begin r + e) / 65536 * f (lo_item (lo_begin r + e) % 4096) := by
  rw [given, if_pos h]; /-> ⊢ (∑ e ∈ range (lo_len r), (↑(lo_item (lo_begin r + e)) / 65536) • LinearMap.proj (lo_item (lo_begin r + e) % 4096)) f = … -/ simp

theorem move_mono (h : ∀ i < lo_D, f i ≤ g i) (t i) : move t f i ≤ move t g i := by
  rw [move_eq, move_eq]; gcongr with j hj
  --> j : ℕ;  hj : j ∈ range lo_D  ⊢ 0 ≤ hmm.B t i j
  exacts [hmm.B_nonneg .., h j (mem_range.1 hj)]

theorem given_mono (hr : r < lo_R) (h : ∀ i < lo_D, f i ≤ g i) : given r w f ≤ given r w g := by
  induction w using Nat.strong_induction_on generalizing f g with | _ w ih
  --> ih : ∀ m < w, ∀ {f g : ℕ → ℝ}, (∀ i < lo_D, f i ≤ g i) → (given r m) f ≤ (given r m) g
  by_cases e : w < 2
  --> e : w < 2
  · rw [given_one e, given_one e]; gcongr with j hj
    --> j : ℕ;  hj : j ∈ range (lo_len r)
    --> ⊢ f (lo_item (lo_begin r + j) % 4096) ≤ g (lo_item (lo_begin r + j) % 4096)
    exact h _ (ok.lo_items r hr j (mem_range.1 hj))
  --> e : ¬w < 2
  · rw [given, if_neg e]; /-> ⊢ (given r (w / 2) ∘ₗ move (w % 2)) f ≤ (given r (w / 2) ∘ₗ move (w % 2)) g -/ exact ih _ (by omega) fun _ _ => move_mono h ..

theorem given_row (hi : i < lo_D) (ht : t < 2) (p : Plus f) : given (6 * i + t) 1 f ≤ 2 ^ 48 * move t f i := by
  have hr : 6 * i + t < 6 * lo_D := by omega
  rw [given_one, show lo_len _ = lo_deg _ from if_pos hr, sum_congr rfl fun e h => by rw [ok.lo_copied _ hr e (mem_range.1 h)],
    ← sum_fiberwise_of_maps_to fun e h => mem_range.2 (ok.lo_state _ hr e (mem_range.1 h)), move_eq, mul_sum]
  --> ⊢ ∑ j ∈ range lo_D, ∑ i_1 ∈ range (lo_deg (6 * i + t)) with lo_word (lo_row (6 * i + t) + i_1) % 4096 = j, ↑(lo_word (lo_row (6 * i + t) + i_1)) / 65536 * f (lo_word (lo_row (6 * i + t) + i_1) % 4096) ≤ ∑ i_1 ∈ range lo_D, 2 ^ 48 * (hmm.B t i i_1 * f i_1)
  refine sum_le_sum fun j hj => ?_
  --> j : ℕ;  hj : j ∈ range lo_D  ⊢ … ≤ 2 ^ 48 * (hmm.B t i j * f j)
  rw [mem_range] at hj
  --> hj : j < lo_D
  have := mul_le_mul_of_nonneg_right (ok.lo_lists i hi j hj t (by omega)).1 (p j hj)
  --> this : ↑(lo_listed (6 * i + t) j) * f j ≤ 18446744073709551616 * lo_A t i j * f j
  simp only [lo_listed, ← sum_filter, Nat.cast_sum] at this
  --> this : (∑ x ∈ range (lo_deg (6 * i + t)) with lo_word (lo_row (6 * i + t) + x) % 4096 = j, ↑(lo_word (lo_row (6 * i + t) + x))) * f j ≤ …
  rw [sum_congr rfl fun e h => by rw [(mem_filter.1 h).2], ← sum_mul, ← sum_div, hmm_B (by omega) hi hj]
  --> ⊢ (∑ i_1 ∈ range (lo_deg (6 * i + t)) with …, …) / 65536 * f j ≤ 2 ^ 48 * (lo_A t i j * f j)
  linarith

theorem given_slot {n} (hn : n < 3 * lo_S) (p : Plus f) :
    65536 / (max (lo_norm n) 1 : ℕ) * given (6 * lo_D + n) 1 f ≤ ∑ j ∈ range lo_D, lo_moved n j * f j := by
  have l (e) (h : e ∈ range _) := ok.lo_items (6 * lo_D + n) (Nat.add_lt_add_left hn _) e (mem_range.1 h)
  --> l : ∀ e ∈ range (lo_len (6 * lo_D + n)), lo_item (lo_begin (6 * lo_D + n) + e) % 4096 < lo_D
  have s (e) (h : e ∈ range _) := one_ne_zero.ite_eq_left_iff.1 (ok.lo_scaled n hn e (mem_range.1 h))
  --> s : ∀ e ∈ range (lo_len (6 * lo_D + n)), lo_item (lo_begin (6 * lo_D + n) + e) = 0 ∨ lo_item (lo_begin (6 * lo_D + n) + e) % 4096 - lo_mspan 0 n = e ∧ lo_item (lo_begin (6 * lo_D + n) + e) ≤ lo_norm n * lo_moved n (lo_item (lo_begin (6 * lo_D + n) + e) % 4096)
  rw [given_one, ← sum_fiberwise_of_maps_to fun e h => mem_range.2 (l e h), mul_sum]
  --> ⊢ ∑ i ∈ range lo_D, 65536 / ↑(max (lo_norm n) 1) * ∑ i ∈ range (lo_len (6 * lo_D + n)) with lo_item (lo_begin (6 * lo_D + n) + i) % 4096 = i, ↑(lo_item (lo_begin (6 * lo_D + n) + i)) / 65536 * f (lo_item (lo_begin (6 * lo_D + n) + i) % 4096) ≤ …
  refine sum_le_sum fun j hj => ?_
  --> j : ℕ;  hj : j ∈ range lo_D
  --> ⊢ 65536 / ↑(max (lo_norm n) 1) * ∑ i ∈ range (lo_len (6 * lo_D + n)) with … = j, … ≤ ↑(lo_moved n j) * f j
  have := p j (mem_range.1 hj)
  --> this : 0 ≤ f j
  rw [sum_congr rfl fun e h => by rw [(mem_filter.1 h).2], ← sum_mul, ← sum_div, ← Nat.cast_sum]
  --> ⊢ 65536 / ↑(max (lo_norm n) 1) * (↑(∑ x ∈ range (lo_len (6 * lo_D + n)) with lo_item (lo_begin (6 * lo_D + n) + x) % 4096 = j, lo_item (lo_begin (6 * lo_D + n) + x)) / 65536 * f j) ≤ ↑(lo_moved n j) * f j
  grw [sum_le_sum (g := fun e => if e = j - lo_mspan 0 n then max (lo_norm n) 1 * lo_moved n j else 0), sum_ite_eq', ite_le_sup]
  --> ⊢ 65536 / ↑(max (lo_norm n) 1) * (↑(max (max (lo_norm n) 1 * lo_moved n j) 0) / 65536 * f j) ≤ ↑(lo_moved n j) * f j
  · rw [Nat.max_zero, Nat.cast_mul]; apply le_of_eq; /-> ⊢ 65536 / ↑(max (lo_norm n) 1) * (↑(max (lo_norm n) 1) * ↑(lo_moved n j) / 65536 * f j) = ↑(lo_moved n j) * f j -/ field_simp
  --> ⊢ ∀ i ∈ {i ∈ range (lo_len (6 * lo_D + n)) | lo_item (lo_begin (6 * lo_D + n) + i) % 4096 = j}, lo_item (lo_begin (6 * lo_D + n) + i) ≤ if i = j - lo_mspan 0 n then max (lo_norm n) 1 * lo_moved n j else 0
  intro e h
  --> e : ℕ;  h : e ∈ {i ∈ range (lo_len (6 * lo_D + n)) | lo_item (lo_begin (6 * lo_D + n) + i) % 4096 = j}
  --> ⊢ lo_item (lo_begin (6 * lo_D + n) + e) ≤ if e = j - lo_mspan 0 n then max (lo_norm n) 1 * lo_moved n j else 0
  obtain ⟨h, k⟩ := mem_filter.1 h
  --> h : e ∈ range (lo_len (6 * lo_D + n));  k : lo_item (lo_begin (6 * lo_D + n) + e) % 4096 = j
  rcases s e h with z | z
  --> z : lo_item (lo_begin (6 * lo_D + n) + e) = 0
  · simp [z]
  --> z : lo_item (lo_begin (6 * lo_D + n) + e) % 4096 - lo_mspan 0 n = e ∧ lo_item (lo_begin (6 * lo_D + n) + e) ≤ lo_norm n * lo_moved n (lo_item (lo_begin (6 * lo_D + n) + e) % 4096)
  · rw [k] at z; /-> z : j - lo_mspan 0 n = e ∧ lo_item (lo_begin (6 * lo_D + n) + e) ≤ lo_norm n * lo_moved n j -/ grw [if_pos z.1.symm, z.2, ← le_max_left]

theorem given_pop (hr : r < lo_R) (h : ¬w < 2) (p : Plus f) :
    given r 1 (fun i => given (6 * i + lo_head w) (lo_tail w) f / 2 ^ 48) ≤ given r w f := by
  induction w using Nat.strong_induction_on generalizing f with | _ w ih
  --> ih : ∀ m < w, ∀ {f : ℕ → ℝ}, ¬m < 2 → Plus f → ((given r 1) fun i => (given (6 * i + lo_head m) (lo_tail m)) f / 2 ^ 48) ≤ (given r m) f
  rw [given.eq_1 r w, if_neg h, lo_head, lo_tail]
  --> ⊢ ((given r 1) fun i => (given (6 * i + if w < 4 then w % 2 else lo_head (w / 2)) (if w < 4 then 1 else 2 * lo_tail (w / 2) + w % 2)) f / 2 ^ 48) ≤ (given r (w / 2) ∘ₗ move (w % 2)) f
  by_cases e : w < 4 <;> simp only [e, ↓reduceIte]
  --> e : w < 4
  --> ⊢ ((given r 1) fun i => (given (6 * i + w % 2) 1) f / 2 ^ 48) ≤ (given r (w / 2) ∘ₗ move (w % 2)) f
  · rw [show w / 2 = 1 by omega]
    --> ⊢ ((given r 1) fun i => (given (6 * i + w % 2) 1) f / 2 ^ 48) ≤ (given r 1 ∘ₗ move (w % 2)) f
    exact given_mono hr fun i hi => by linarith [given_row hi (w.mod_lt two_pos) p]
  --> e : ¬w < 4
  --> ⊢ ((given r 1) fun i => (given (6 * i + lo_head (w / 2)) (2 * lo_tail (w / 2) + w % 2)) f / 2 ^ 48) ≤ (given r (w / 2) ∘ₗ move (w % 2)) f
  refine le_of_eq_of_le (congrArg _ (funext fun i => ?_)) <|
    ih (w / 2) (by omega) (by omega) fun i _ => by simpa using move_mono (f := 0) p (w % 2) i
  --> i : ℕ  ⊢ … = (given (6 * i + lo_head (w / 2)) (lo_tail (w / 2))) ((move (w % 2)) f) / 2 ^ 48
  have : 0 < lo_tail (w / 2) := by generalize w / 2 = v; /-> v : ℕ  ⊢ 0 < lo_tail v -/ fun_induction lo_tail v <;> omega
  generalize lo_tail _ = v at *
  --> v : ℕ;  this : 0 < v
  --> ⊢ (given (6 * i + lo_head (w / 2)) (2 * v + w % 2)) f / 2 ^ 48 = (given (6 * i + lo_head (w / 2)) v) ((move (w % 2)) f) / 2 ^ 48
  rw [given, if_neg (by omega), show (2 * v + w % 2) / 2 = v by omega]; /-> ⊢ (given (6 * i + lo_head (w / 2)) v ∘ₗ move ((2 * v + w % 2) % 2)) f / 2 ^ 48 = … -/ simp

theorem terms_le (hr : r < lo_R) (p : Plus g) (h : ∀ i < lo_D, lo_ahead w i * g i ≤ 2 ^ 48 * f i) :
    ∑ e ∈ range (lo_len r), lo_term (lo_begin r + e) w * g (lo_item (lo_begin r + e) % 4096) ≤ given r 1 f := by
  rw [given_one]
  --> ⊢ … ≤ ∑ e ∈ range (lo_len r), ↑(lo_item (lo_begin r + e)) / 65536 * f (lo_item (lo_begin r + e) % 4096)
  refine sum_le_sum fun e he => ?_
  --> e : ℕ;  he : e ∈ range (lo_len r)
  --> ⊢ ↑(lo_term (lo_begin r + e) w) * g (lo_item (lo_begin r + e) % 4096) ≤ ↑(lo_item (lo_begin r + e)) / 65536 * f (lo_item (lo_begin r + e) % 4096)
  have l := ok.lo_items r hr e (mem_range.1 he)
  --> l : lo_item (lo_begin r + e) % 4096 < lo_D
  refine (mul_le_mul_of_nonneg_right (mul_near _ (lo_ahead w (lo_item _ % 4096))).1 (p _ l)).trans ?_
  linarith [mul_le_mul_of_nonneg_left (h _ l) (lo_item (lo_begin r + e)).cast_nonneg]

theorem terms_pop (hr : r < lo_R) (hw : w < 2 * lo_long) (e : ¬w < 2) (p : Plus g) (q : Plus f)
    (h : ∀ i < lo_D, lo_P (6 * i + lo_head w) (lo_tail w) * g i ≤ given (6 * i + lo_head w) (lo_tail w) f) :
    ∑ e ∈ range (lo_len r), lo_term (lo_begin r + e) w * g (lo_item (lo_begin r + e) % 4096) ≤ given r w f := by
  refine (terms_le hr p fun i hi => ?_).trans (given_pop hr e q)
  --> i : ℕ;  hi : i < lo_D
  --> ⊢ ↑(lo_ahead w i) * g i ≤ 2 ^ 48 * ((given (6 * i + lo_head w) (lo_tail w)) f / 2 ^ 48)
  have := p i hi
  --> this : 0 ≤ g i
  grw [ok.lo_sums w hw i hi, if_neg e]; /-> ⊢ ↑(lo_P (6 * i + lo_head w) (lo_tail w)) * g i ≤ 2 ^ 48 * ((given (6 * i + lo_head w) (lo_tail w)) f / 2 ^ 48) -/ linarith [h i hi]

theorem row_lt (hi : i < lo_D) (ht : t < 2) : 6 * i + t < lo_R := by rw [lo_R]; /-> ⊢ 6 * i + t < 6 * lo_D + 3 * lo_S -/ omega

theorem P_eq (r w) : lo_P r w = ∑ e ∈ range (lo_len r), lo_term (lo_begin r + e) w := rfl

theorem Under.const (hr : r < lo_R) (hw : w < 2 * lo_long) (p : 0 ≤ a) : Under r w (fun _ => a) fun _ => a := by
  refine ⟨a, .const p, ?_⟩
  --> ⊢ ↑(lo_P r w) * a ≤ (given r w) fun x => a
  induction w using Nat.strong_induction_on generalizing r with | _ w ih
  --> ih : ∀ m < w, ∀ {r : ℕ}, r < lo_R → m < 2 * lo_long → ↑(lo_P r m) * a ≤ (given r m) fun x => a
  rw [P_eq, Nat.cast_sum, sum_mul]
  --> ⊢ ∑ i ∈ range (lo_len r), ↑(lo_term (lo_begin r + i) w) * a ≤ (given r w) fun x => a
  by_cases e : w < 2
  --> e : w < 2
  · rw [given_one e, ← given_one (w := 1) (f := fun _ => a)]
    --> ⊢ ∑ i ∈ range (lo_len r), ↑(lo_term (lo_begin r + i) w) * a ≤ (given r 1) fun x => a
    exact terms_le hr (fun _ _ => p) fun i hi => by grw [ok.lo_sums w hw i hi, if_pos e]; /-> i : ℕ;  hi : i < lo_D  ⊢ ↑281474976710656 * a ≤ 2 ^ 48 * a -/ norm_num
  --> e : ¬w < 2
  have := ok.lo_words.2 w hw
  --> this : lo_head w < 2 ∧ 0 < lo_tail w ∧ lo_tail w < min (max w 2) lo_long
  exact terms_pop hr hw e (fun _ _ => p) (fun _ _ => p) fun i hi => ih _ (by omega) (row_lt hi this.1) (by omega)

theorem Under.add : Under r w Z f → Under r w Y g → Under r w (fun d => Z d + Y d) (f + g) :=
  fun ⟨_, a, b⟩ ⟨_, c, e⟩ => ⟨_, a.add c, by rw [map_add]; /-> ⊢ ↑(lo_P r w) * (w✝¹ + w✝) ≤ (given r w) f + (given r w) g -/ linarith⟩

theorem Under.le (hr : r < lo_R) (l : ∀ i < lo_D, f i ≤ g i) : Under r w Z f → Under r w Z g :=
  fun ⟨_, a, b⟩ => ⟨_, a, b.trans (given_mono hr l)⟩

theorem scan_succ (n k w u) : lo_scan (n + 1) k w u =
    if u < lo_term (k + n) w then lo_item (k + n) % 4096 else lo_scan n k w (u - lo_term (k + n) w) := by rw [lo_scan]; simp

theorem scan_sum (n k w) : ∑ u ∈ range (∑ e ∈ range n, lo_term (k + e) w), g (lo_scan n k w u) =
    ∑ e ∈ range n, lo_term (k + e) w * g (lo_item (k + e) % 4096) := by
  induction n with
  --> ⊢ ∑ u ∈ range (∑ e ∈ range 0, lo_term (k + e) w), g (lo_scan 0 k w u) = ∑ e ∈ range 0, …
  | zero => rfl
  | succ n ih =>
    --> ih : ∑ u ∈ range (∑ e ∈ range n, lo_term (k + e) w), g (lo_scan n k w u) = ∑ e ∈ range n, ↑(lo_term (k + e) w) * g (lo_item (k + e) % 4096)
    --> ⊢ ∑ u ∈ range (∑ e ∈ range (n + 1), lo_term (k + e) w), g (lo_scan (n + 1) k w u) = ∑ e ∈ range (n + 1), …
    simp only [sum_range_succ_comm, sum_range_add _ (lo_term ..), scan_succ]
    --> ⊢ ∑ x ∈ range (lo_term (k + n) w), g (if x < lo_term (k + n) w then lo_item (k + n) % 4096 else lo_scan n k w (x - lo_term (k + n) w)) + ∑ x ∈ range (∑ e ∈ range n, lo_term (k + e) w), g (if lo_term (k + n) w + x < lo_term (k + n) w then lo_item (k + n) % 4096 else lo_scan n k w (lo_term (k + n) w + x - lo_term (k + n) w)) = ↑(lo_term (k + n) w) * g (lo_item (k + n) % 4096) + ∑ e ∈ range n, …
    rw [sum_congr rfl fun u h => congrArg g (if_pos (mem_range.1 h))]; /-> ⊢ ∑ u ∈ range (lo_term (k + n) w), g (lo_item (k + n) % 4096) + … = … -/ simp [ih]

theorem scan_lt (hr : r < lo_R) (n u) (h : n ≤ lo_len r) : lo_scan n (lo_begin r) w u < lo_D := by
  induction n generalizing u with
  --> h : 0 ≤ lo_len r  ⊢ lo_scan 0 (lo_begin r) w u < lo_D
  | zero => rw [lo_scan]; exact ok.lo_total.1
  --> ih : ∀ (u : ℕ), n ≤ lo_len r → lo_scan n (lo_begin r) w u < lo_D;  h : n + 1 ≤ lo_len r
  --> ⊢ lo_scan (n + 1) (lo_begin r) w u < lo_D
  | succ n ih => rw [scan_succ]; split; /-> h✝ : u < lo_term (lo_begin r + n) w  ⊢ lo_item (lo_begin r + n) % 4096 < lo_D -/ exacts [ok.lo_items r hr n h, ih _ (by omega)]

theorem Under.hop (G : ℕ → ℕ → Draw → ℝ) (hr : r < lo_R) (w0 : 0 < w) (hw : w < 2 * lo_long) (p : Plus f)
    (h : ∀ r < lo_R, ∀ w < lo_long, 0 < w → Under r w (G r w) f) : Under r w (fun d => G (lo_hop r w d) (lo_keep w) (part d 0)) f := by
  by_cases e : w < lo_long <;> simp only [lo_hop, lo_keep, e, ↓reduceIte]
  --> e : w < lo_long  ⊢ Under r w (fun d => G r w (part d 0)) f
  · obtain ⟨B, a, b⟩ := h r hr w e w0
    --> B : ℝ;  a : Fair (G r w) B;  b : ↑(lo_P r w) * B ≤ (given r w) f
    exact ⟨B, ⟨fun _ => a.1 _, a.2.part 0⟩, b⟩
  --> e : ¬w < lo_long
  --> ⊢ Under r w (fun d => G (6 * lo_scan (lo_len r) (lo_begin r) w (randint d 0 (max (lo_P r w) 1)) + lo_head w) (lo_tail w) (part d 0)) f
  have l := ok.lo_words.1
  --> l : 1 < lo_long
  have k := ok.lo_words.2 w hw
  --> k : lo_head w < 2 ∧ 0 < lo_tail w ∧ lo_tail w < min (max w 2) lo_long
  choose! B a b using fun i (hi : i < lo_D) => h _ (row_lt hi k.1) _ (by omega) k.2.1
  --> B : ℕ → ℝ;  a : ∀ i < lo_D, Fair (G (6 * i + lo_head w) (lo_tail w)) (B i)
  --> b : ∀ i < lo_D, ↑(lo_P (6 * i + lo_head w) (lo_tail w)) * B i ≤ (given (6 * i + lo_head w) (lo_tail w)) f
  have s (u) := a _ (scan_lt (w := w) hr _ u le_rfl)
  --> s : ∀ (u : ℕ), Fair (G (6 * lo_scan (lo_len r) (lo_begin r) w u + lo_head w) (lo_tail w)) (B (lo_scan (lo_len r) (lo_begin r) w u))
  refine ⟨(∑ u ∈ range (max (lo_P r w) 1), B (lo_scan (lo_len r) (lo_begin r) w u)) / (max (lo_P r w) 1 : ℕ), ⟨fun _ => (s _).1 _, ?_⟩,
    le_trans ?_ (terms_pop hr hw (by omega) (fun i hi => (a i hi).2.ge (a i hi).1) p b)⟩
  --> ⊢ EL … ((∑ u ∈ range (max (lo_P r w) 1), B (lo_scan (lo_len r) (lo_begin r) w u)) / ↑(max (lo_P r w) 1))
  · generalize lo_P r w = N
    --> N : ℕ
    --> ⊢ EL (fun d => G (6 * lo_scan (lo_len r) (lo_begin r) w (randint d 0 (max N 1)) + lo_head w) (lo_tail w) (part d 0)) ((∑ u ∈ range (max N 1), …) / ↑(max N 1))
    peel (randint · 0 (max N 1))
    --> ⊢ EL (Then (fun d => randint d 0 (max N 1)) fun a d => G (6 * lo_scan (lo_len r) (lo_begin r) w a + lo_head w) (lo_tail w) (part d 0)) …
    exact .rand _ (by simp) (fun u _ => (s u).2.part 0) (mul_div_cancel₀ _ (by positivity)).ge
  --> ⊢ ↑(lo_P r w) * ((∑ u ∈ range (max (lo_P r w) 1), B (lo_scan (lo_len r) (lo_begin r) w u)) / ↑(max (lo_P r w) 1)) ≤ ∑ e ∈ range (lo_len r), ↑(lo_term (lo_begin r + e) w) * B (lo_item (lo_begin r + e) % 4096)
  rw [← scan_sum, ← P_eq]
  --> ⊢ … ≤ ∑ u ∈ range (lo_P r w), B (lo_scan (lo_len r) (lo_begin r) w u)
  rcases lo_P r w with _ | N <;> simp [field]

theorem given_push (hr : r < lo_R) (w0 : 0 < w) (ht : t < 3) : given r (lo_push w t) f ≤ given r w (move t f) := by
  rw [lo_push]; split_ifs with e
  --> e : t = 2  ⊢ (given r w) f ≤ (given r w) ((move t) f)
  · exact given_mono hr fun i hi => by simp [move_eq, Chain.B, e, hi]
  --> e : ¬t = 2  ⊢ (given r (2 * w + t)) f ≤ (given r w) ((move t) f)
  · rw [given, if_neg (by omega), show (2 * w + t) / 2 = w by omega, show (2 * w + t) % 2 = t by omega]; /-> ⊢ (given r w ∘ₗ move t) f ≤ (given r w) ((move t) f) -/ rfl

end
end Lo

end

section -- Lo.Pair



/-! The random walk of a pair of filters. -/

namespace Lo
open Base Real Finset Numerics Chance
noncomputable section
set_option maxHeartbeats 400000

def spread {α : Type} (a : ℕ → ℕ) (f : ℕ → ℕ → ℕ → ℕ → ℕ → ℕ → ℕ → ℕ → ℕ → ℕ → ℕ → ℕ → ℕ → ℕ → ℕ → ℕ → ℕ → ℕ → ℕ → ℕ → ℕ → ℕ → ℕ → ℕ → α) : α :=
  f (a 0) (a 1) (a 2) (a 3) (a 4) (a 5) (a 6) (a 7) (a 8) (a 9) (a 10) (a 11) (a 12) (a 13) (a 14) (a 15) (a 16) (a 17) (a 18) (a 19) (a 20) (a 21) (a 22) (a 23)

def walk (n l r w lw : ℕ) (a b : ℕ → ℕ) (d : Draw) : ℝ := spread b (spread a (lo_walk n l r w lw d))

theorem walk_eq (n l r w lw a b) : ∃ both plan, walk n l r w lw a b = fun d =>
    let x := a 0 + b 0; let f := fed x a; let g := fed x b
    ∑ j ∈ range (min (both / 16) 12 - both % 16), lo_merge (min x 1) (both % 16 + j) * (List.range 12).foldr (fun k s =>
      if both % 16 + j = k then lo_mi (f (2 * k + 1)) (g (2 * k + 1)) (f (2 * k + 2)) (g (2 * k + 2)) else s) 0 +
    ∑ e ∈ range (lo_visits plan (randint d 0 32760)),
      let u := randint d 0 32760 + 32760 * e
      let z := lo_pick plan x u; let m := label l (z / 2); let v := lo_push w (z / 2); let p := lo_width plan z
      if n ≠ 0 ∧ z < 6 ∧ lo_offset plan z ≤ u ∧ u < lo_offset plan z + p then (lo_times x (z / 2) * lo_P r v : ℕ) / ((lo_P r w + 1) * p : ℕ) *
        walk (n - 1) m (lo_hop r v (part d e)) (lo_keep v) (lo_weight lw v z p) (kid f m (z % 2)) (kid g m (z % 2)) (part (part d e) 0) else 0 := by
  let s := spread b (spread a lo_support)
  refine ⟨lo_merges s, spread b (spread a (lo_plan l w lw s)), funext fun d => ?_⟩
  --> d : Draw  ⊢ (long)
  conv_lhs => rw [walk, spread, spread, lo_walk.eq_def]
  simp -implicitDefEqProofs only [s, walk, spread, kid, fed, ↓reduceIte, Nat.reduceDiv, Nat.reduceMod, Nat.reduceMul, Nat.reduceAdd,
    Nat.reduceSub, Nat.reducePow, Nat.reduceLT, Nat.reduceEqDiff, add_zero, List.range_succ, List.range_zero, List.foldr_append, List.foldr]
  rfl

theorem merge_eq (x j) : lo_merge (min x 1) j = rate x * pw (2 * j) := congrArg (· * pw (2 * j)) (by simp [rate])

theorem sum_six {M : Type} [AddCommMonoid M] (f : ℕ → M) (n) : ∑ z ∈ range (6 * n), f z = ∑ j ∈ range n, ∑ k ∈ range 6, f (6 * j + k) := by
  induction n with
  --> ⊢ ∑ z ∈ range (6 * 0), f z = ∑ j ∈ range 0, ∑ k ∈ range 6, f (6 * j + k)
  | zero => rfl
  --> ih : ∑ z ∈ range (6 * n), f z = ∑ j ∈ range n, ∑ k ∈ range 6, f (6 * j + k)
  --> ⊢ ∑ z ∈ range (6 * (n + 1)), f z = ∑ j ∈ range (n + 1), ∑ k ∈ range 6, f (6 * j + k)
  | succ n ih => rw [Nat.mul_succ, sum_range_add, ih, sum_range_succ _ n]

theorem six {k : ℕ} (h : k ∈ range 6) (j) : (6 * j + k) / 6 = j ∧ (6 * j + k) / 2 % 3 = k / 2 ∧ (6 * j + k) % 2 = k % 2 := by grind

theorem walk_ok [Rows.Ok] (n l lw a b r) (hr : r < lo_R) (w) (hw : w < lo_long) (w0 : 0 < w) :
    Under r w (walk n l r w lw a b) (hmm.J (vec a) (vec b) l) := by
  induction n using Nat.strong_induction_on generalizing l r w lw a b with | _ n ih
  --> ih : ∀ m < n, ∀ (l lw : ℕ) (a b : ℕ → ℕ), ∀ r < lo_R, ∀ w < lo_long, 0 < w → Under r w (walk m l r w lw a b) (hmm.J (vec a) (vec b) l)
  obtain ⟨both, plan, e⟩ := walk_eq n l r w lw a b
  --> both plan : ℕ
  rw [e]
  clear e
  refine .le hr (fun i hi => (add_le_add ?b le_rfl).trans (hmm.J_step hi a b rfl l)) (.add (.const hr (by omega) (sum_nonneg fun j _ => ?a)) ?_)
  --> i : ℕ;  hi : i < lo_D  ⊢ (long)
  all_goals generalize a 0 + b 0 = x, fed _ a = f, fed _ b = g
  case a =>
    --> j : ℕ;  x✝ : j ∈ range (min (both / 16) 12 - both % 16);  x : ℕ;  f g : ℕ → ℕ
    --> ⊢ 0 ≤ lo_merge (min x 1) (both % 16 + j) * List.foldr (fun k s => if both % 16 + j = k then lo_mi (f (2 * k + 1)) (g (2 * k + 1)) (f (2 * k + 2)) (g (2 * k + 2)) else s) 0 (List.range 12)
    rw [merge_eq, rate]
    --> ⊢ 0 ≤ (if x = 0 then 1 / 14 else 7 / 8) * pw (2 * (both % 16 + j)) * …
    refine mul_nonneg (mul_nonneg (by positivity) (pw_nonneg _)) ?_
    --> ⊢ 0 ≤ List.foldr (fun k s => if both % 16 + j = k then lo_mi (f (2 * k + 1)) (g (2 * k + 1)) (f (2 * k + 2)) (g (2 * k + 2)) else s) 0 (List.range 12)
    induction List.range 12
    --> ⊢ 0 ≤ List.foldr … 0 []
    exacts [le_rfl, ite_nonneg (mi_mem ..).1 ‹_›]
  --> x : ℕ;  f g : ℕ → ℕ  ⊢ (long)
  · have p (j) : 0 ≤ rate x * pw j := mul_nonneg (by unfold rate; positivity) (pw_nonneg _)
    refine le_trans ?_ <| sum_le_sum_of_subset_of_nonneg (s := Ico (both % 16) (min (both / 16) 12)) (by grind)
      fun j _ _ => mul_nonneg (p _) ((mi_mem ..).1.trans (mi_mem ..).2)
    rw [sum_Ico_eq_sum_range]
    refine sum_le_sum fun j hj => ?_
    --> j : ℕ;  hj : j ∈ range (min (both / 16) 12 - both % 16)  ⊢ (long)
    replace hj : both % 16 + j < 12 := by grind
    generalize both % 16 + j = k at *
    --> k : ℕ;  hj : k < 12
    --> ⊢ lo_merge (min x 1) k * List.foldr (fun k_1 s => if k = k_1 then lo_mi (f (2 * k_1 + 1)) (g (2 * k_1 + 1)) (f (2 * k_1 + 2)) (g (2 * k_1 + 2)) else s) 0 (List.range 12) ≤ rate x * pw (2 * k) * (h2 (↑(f (2 * k + 1)) + ↑(f (2 * k + 2))) (↑(g (2 * k + 1)) + ↑(g (2 * k + 2))) - (h2 ↑(f (2 * k + 1)) ↑(g (2 * k + 1)) + h2 ↑(f (2 * k + 2)) ↑(g (2 * k + 2))))
    rw [merge_eq]
    --> ⊢ rate x * pw (2 * k) * … ≤ …
    refine mul_le_mul_of_nonneg_left (le_trans ?_ (mi_mem ..).2) (p _)
    --> ⊢ … ≤ lo_mi (f (2 * k + 1)) (g (2 * k + 1)) (f (2 * k + 2)) (g (2 * k + 2))
    interval_cases k <;> exact le_rfl
  --> x : ℕ;  f g : ℕ → ℕ  ⊢ (long)
  by_cases z : n = 0 <;> simp only [z, ne_eq, not_true, not_false_iff, true_and, false_and, if_false, sum_const_zero]
  --> z : n = 0
  --> ⊢ Under r w (fun d => 0) fun i => hmm.step x l i fun m y => hmm.J (vec (kid f m y)) (vec (kid g m y)) m
  · refine .le hr (fun i _ => le_trans ?_ <| hmm.step_mono fun m y j hj => hmm.J_nonneg hj (vec_nonneg _) (vec_nonneg _) m)
      (.const hr (by omega) le_rfl)
    --> ⊢ 0 ≤ hmm.step x l i fun m y j => 0
    simp [Chain.step]
  --> z : ¬n = 0  ⊢ (long)
  have this (z) (hz : z < 6) := let m := label l (z / 2); let v := lo_push w (z / 2)
    Under.hop (w := v) _ hr (by grind [lo_push]) (by grind [lo_push]) (fun j hj => hmm.J_nonneg hj (vec_nonneg _) (vec_nonneg _) m)
      (ih (n - 1) (by omega) m (lo_weight lw v z (lo_width plan z)) (kid f m (z % 2)) (kid g m (z % 2)))
  --> this : ∀ z < 6, Under r (lo_push w (z / 2)) (fun d => walk (n - 1) (label l (z / 2)) (lo_hop r (lo_push w (z / 2)) d) (lo_keep (lo_push w (z / 2))) (lo_weight lw (lo_push w (z / 2)) z (lo_width plan z)) (kid f (label l (z / 2)) (z % 2)) (kid g (label l (z / 2)) (z % 2)) (part d 0)) fun j => hmm.J (vec (kid f (label l (z / 2)) (z % 2))) (vec (kid g (label l (z / 2)) (z % 2))) (label l (z / 2)) j
  --> ⊢ (long)
  choose! B p q using this
  --> B : ℕ → ℝ
  --> p : ∀ z < 6, Fair (fun d => walk (n - 1) (label l (z / 2)) (lo_hop r (lo_push w (z / 2)) d) (lo_keep (lo_push w (z / 2))) (lo_weight lw (lo_push w (z / 2)) z (lo_width plan z)) (kid f (label l (z / 2)) (z % 2)) (kid g (label l (z / 2)) (z % 2)) (part d 0)) (B z)
  --> q : ∀ z < 6, ↑(lo_P r (lo_push w (z / 2))) * B z ≤ (given r (lo_push w (z / 2))) fun j => hmm.J (vec (kid f (label l (z / 2)) (z % 2))) (vec (kid g (label l (z / 2)) (z % 2))) (label l (z / 2)) j
  --> ⊢ (long)
  have := Fair.roulette (c := fun z => (lo_times x (z / 2) * lo_P r (lo_push w (z / 2)) : ℕ) / (lo_P r w + 1 : ℕ))
    32760 (by simp) (lo_visits plan) (lo_pick plan x) (lo_offset plan) (lo_width plan) (fun z => by positivity) p
  simp only [Nat.cast_mul (_ + 1), ← div_div]
  refine ⟨_, this, le_trans ?_ <| given_mono hr (f := ∑ z ∈ range 6, coef x (z / 2) • move (z / 2)
    (let m := label l (z / 2); hmm.J (vec (kid f m (z % 2))) (vec (kid g m (z % 2))) m)) fun i _ => ?_⟩
  --> ⊢ ↑(lo_P r w) * ∑ z ∈ range 6, ↑(lo_times x (z / 2) * lo_P r (lo_push w (z / 2))) / ↑(lo_P r w + 1) / ↑32760 * B z ≤ (given r w) (∑ z ∈ range 6, coef x (z / 2) • (move (z / 2)) (let m := label l (z / 2); hmm.J (vec (kid f m (z % 2))) (vec (kid g m (z % 2))) m))
  · rw [map_sum, mul_sum]
    --> ⊢ ∑ i ∈ range 6, ↑(lo_P r w) * (↑(lo_times x (i / 2) * lo_P r (lo_push w (i / 2))) / ↑(lo_P r w + 1) / ↑32760 * B i) ≤ ∑ x_1 ∈ range 6, (given r w) (coef x (x_1 / 2) • (move (x_1 / 2)) (let m := label l (x_1 / 2); hmm.J (vec (kid f m (x_1 % 2))) (vec (kid g m (x_1 % 2))) m))
    refine sum_le_sum fun z hz => ?_
    --> z : ℕ;  hz : z ∈ range 6
    --> ⊢ ↑(lo_P r w) * (↑(lo_times x (z / 2) * lo_P r (lo_push w (z / 2))) / ↑(lo_P r w + 1) / ↑32760 * B z) ≤ (given r w) (coef x (z / 2) • (move (z / 2)) (let m := label l (z / 2); hmm.J (vec (kid f m (z % 2))) (vec (kid g m (z % 2))) m))
    rw [mem_range] at hz
    --> hz : z < 6
    have := coef_nonneg x (z / 2)
    --> this : 0 ≤ coef x (z / 2)
    have := (p z hz).2.ge (p z hz).1
    --> this : 0 ≤ B z
    have e (t) : lo_times x t = 32760 * coef x t := by unfold lo_times coef; /-> ⊢ ↑(if x = 0 then if t = 2 then 2340 else 0 else if t = 2 then 0 else 28665) = 32760 * if x = 0 then if t = 2 then 1 / 14 else 0 else if t = 2 then 0 else 7 / 8 -/ split_ifs <;> norm_num
    grw [map_smul, smul_eq_mul, ← given_push hr w0 (by omega), ← q z hz]
    --> ⊢ … ≤ coef x (z / 2) * (↑(lo_P r (lo_push w (z / 2))) * B z)
    push_cast [e]
    --> ⊢ ↑(lo_P r w) * (32760 * coef x (z / 2) * ↑(lo_P r (lo_push w (z / 2))) / (↑(lo_P r w) + 1) / 32760 * B z) ≤ …
    refine le_of_eq_of_le ?_ (mul_le_of_le_one_left (by positivity) (div_le_one_of_le₀ (lt_add_one (lo_P r w : ℝ)).le (by positivity)))
    --> ⊢ … = ↑(lo_P r w) / (↑(lo_P r w) + 1) * (coef x (z / 2) * …)
    ring
  --> ⊢ (∑ z ∈ range 6, coef x (z / 2) • (move (z / 2)) (let m := label l (z / 2); hmm.J (vec (kid f m (z % 2))) (vec (kid g m (z % 2))) m)) i ≤ hmm.step x l i fun m y => hmm.J (vec (kid f m y)) (vec (kid g m y)) m
  · rw [Chain.step, sum_comm]
    --> ⊢ … ≤ ∑ y ∈ range 6, ∑ x_1 ∈ range hmm.D, coef x (y / 2) * hmm.B (y / 2) i x_1 * hmm.J (vec (kid f (label l (y / 2)) (y % 2))) (vec (kid g (label l (y / 2)) (y % 2))) (label l (y / 2)) x_1
    simp [move_eq, mul_sum, mul_assoc]

end
end Lo

end

section -- Lo.Sum



/-! The filter graph. Each node's inequality is weighted by its flow, and the unknown values of the nodes cancel. -/

namespace Lo
open Base Real Finset Numerics Chance
noncomputable section
set_option maxHeartbeats 400000
attribute [local irreducible] lo_m Chain.X

theorem sum_inj {α : Type} {s t : Finset α} {f g : α → ℝ} (e : α → α) (i : Set.InjOn e s) (m : ∀ x ∈ s, e x ∈ t)
    (l : ∀ x ∈ s, f x ≤ g (e x)) (p : ∀ x ∈ t, 0 ≤ g x) : ∑ x ∈ s, f x ≤ ∑ x ∈ t, g x := by
  classical exact (sum_le_sum l).trans ((sum_image i).ge.trans (sum_le_sum_of_subset_of_nonneg (image_subset_iff.2 m) fun x h _ => p x h))

variable [ok : Graph.Ok] {v c i j : ℕ}

def worth (v i : ℕ) : ℝ := hmm.X (vec (lo_F v)) (lo_lab v) i

def kept (c e j : ℕ) : ℝ := lo_lam (lo_off c + e) * worth (lo_dst (lo_off c + e)) j

def lost (c k j : ℕ) : ℝ := hmm.J (vec (lo_piece c k)) (vec fun p => ∑ e ∈ range k, lo_piece c e p) (lo_clab c) j

theorem mass_eq (v) : size (vec (lo_F v)) = lo_mass v := by
  simp only [size, vec, trunc, mul_ite, mul_zero, ← sum_filter]; /-> ⊢ ∑ a ∈ range 26 with a < 24, pw a * ↑(lo_F v a) = lo_mass v -/ rfl

theorem worth_mem (hi : i < lo_D) (v) : 0 ≤ worth v i ∧ worth v i ≤ 8 * lo_mass v := mass_eq v ▸ hmm.X_mem hi (vec_nonneg _) _

theorem cw_nonneg (hc : c < 6 * lo_S) : 0 ≤ lo_cw c :=
  div_nonneg (coef_nonneg ..) (mul_nonneg (ok.lo_positive.2.2.1 _ (by omega)).le (by simp))

theorem X_vec (k : ℕ) (a l j) : hmm.X (vec (k * a ·)) l j = k * hmm.X (vec a) l j := by
  rw [← hmm.X_smul]; /-> ⊢ hmm.X (vec fun x => k * a x) l j = hmm.X (↑k • vec a) l j -/ exact congrArg (hmm.X · l j) (by ext; /-> ⊢ vec (fun x => k * a x) x✝ = (↑k • vec a) x✝ -/ simp [vec, trunc])

theorem split_le (hc : c < 6 * lo_S) (hj : j < lo_D) : ∑ e ∈ range (lo_cnt c), kept c e j + ∑ k ∈ range (lo_cnt c - 1), lost c (k + 1) j ≤
    lo_den c * hmm.X (vec (lo_kid (c / 6) (lo_clab c) (c % 2))) (lo_clab c) j := by
  have z : vec (fun _ => 0) = 0 := by ext; /-> ⊢ vec (fun x => 0) x✝ = 0 x✝ -/ simp [vec, trunc]
  --> z : (vec fun x => 0) = 0
  have a (a b) : vec (fun p => b p + a p) = vec a + vec b := by ext; /-> ⊢ vec (fun p => b p + a p) x✝ = (vec a + vec b) x✝ -/ simp [vec, trunc, ite_add_ite, add_comm]
  have s (n) : ∑ k ∈ range (n - 1), lost c (k + 1) j = ∑ k ∈ range n, lost c k j := by
    cases n <;> simp [sum_range_succ', show lost c 0 j = 0 by simp [lost, z, Chain.J]]
  rw [← X_vec, s, ← sum_add_distrib]
  --> ⊢ ∑ x ∈ range (lo_cnt c), (kept c x j + lost c x j) ≤ hmm.X (vec fun x => lo_den c * lo_kid (c / 6) (lo_clab c) (c % 2) x) (lo_clab c) j
  refine le_trans (le_of_eq ?_) (hmm.X_mono hj (vec_nonneg fun p => ∑ e ∈ range (lo_cnt c), lo_piece c e p) (fun p => ?_) _)
  --> ⊢ … = hmm.X (vec fun p => ∑ e ∈ range (lo_cnt c), lo_piece c e p) (lo_clab c) j
  · refine sum_range_induction _ (fun n => hmm.X (vec fun p => ∑ e ∈ range n, lo_piece c e p) (lo_clab c) j) (by simp [z]) _ fun e he => ?_
    --> e : ℕ;  he : e < lo_cnt c
    --> ⊢ hmm.X (vec fun p => ∑ e ∈ range (e + 1), lo_piece c e p) (lo_clab c) j = hmm.X (vec fun p => ∑ e ∈ range e, lo_piece c e p) (lo_clab c) j + (kept c e j + lost c e j)
    have : hmm.X (vec (lo_piece c e)) (lo_clab c) j = kept c e j := (X_vec ..).trans <| congrArg _ <| .symm <|
      hmm.X_congr fun p => by have := ok.lo_labels c hc e he p; simp only [vec, trunc]; /-> p : ℕ;  this : p < 24 → lo_F (lo_dst (lo_off c + e)) p = 0 ∨ lo_lab (lo_dst (lo_off c + e)) % 2 ^ (p / 2) = lo_clab c % 2 ^ (p / 2)  ⊢ (if p < 24 then ↑(lo_F (lo_dst (lo_off c + e)) p) else 0) = 0 ∨ lo_lab (lo_dst (lo_off c + e)) % 2 ^ (p / 2) = lo_clab c % 2 ^ (p / 2) -/ split <;> simp_all
    simp only [sum_range_succ, a, lost, Chain.J, this]; /-> ⊢ hmm.X (vec (lo_piece c e) + vec …) (lo_clab c) j = hmm.X (vec fun p => ∑ e ∈ range e, lo_piece c e p) (lo_clab c) j + (kept c e j + (hmm.X (vec (lo_piece c e) + vec fun p => ∑ e ∈ range e, lo_piece c e p) (lo_clab c) j - kept c e j - hmm.X (vec fun p => ∑ e ∈ range e, lo_piece c e p) (lo_clab c) j)) -/ ring
  --> p : ℕ  ⊢ vec (fun p => ∑ e ∈ range (lo_cnt c), lo_piece c e p) p ≤ vec (fun x => …) p
  · unfold vec trunc; split_ifs with h
    --> h : p < 24  ⊢ (fun x => ↑(… x)) p ≤ (fun x => ↑(… x)) p
    exacts [Nat.cast_le.2 (ok.lo_split c hc p h), le_rfl]

theorem moved_le (hj : j < lo_D) (n) : lo_moved n j ≤ ∑ i ∈ range lo_D, lo_A (n % 3) i j * lo_m (n / 3) i := by
  refine le_trans (Nat.cast_le.2 ?_) (dot_le (by omega) (fun i hi => (ok.lo_lists i hi j hj _ (by omega)).2) fun _ _ => le_rfl)
  --> ⊢ lo_moved n j ≤ dot (6 * j + 3 + n % 3) (lo_m (n / 3))
  simp only [lo_moved]; split
  --> h✝ : lo_mspan 0 n ≤ j ∧ j < lo_mspan 0 n + lo_mspan 1 n
  --> ⊢ lo_move (n / 3) (n % 3) j ≤ dot (6 * j + 3 + n % 3) (lo_m (n / 3))
  exacts [le_rfl, Nat.zero_le _]

theorem node_le (hv : v < lo_S) : lo_reward v + ∑ k ∈ range 6, (fun c => ∑ j ∈ range lo_D, lo_cw c * lo_moved (c / 2) j *
    (∑ e ∈ range (lo_cnt c), kept c e j + ∑ k ∈ range (lo_cnt c - 1), lost c (k + 1) j)) (6 * v + k) ≤
    ∑ i ∈ range lo_D, (lo_m v i * (worth v i / lo_mass v) + (if lo_F v 0 = 0 then 0 else lo_m v i : ℕ) * hmm.beta i) := by
  have m := ok.lo_positive.2.2.1 v hv
  --> m : 0 < lo_mass v
  have h := sum_le_sum (s := range lo_D) fun i hi =>
    mul_le_mul_of_nonneg_left (hmm.X_step (mem_range.1 hi) (lo_F v) (lo_lab v)) (div_nonneg (lo_m v i).cast_nonneg m.le)
  --> h : ∑ i ∈ range lo_D, ↑(lo_m v i) / lo_mass v * (∑ j ∈ range 12, rate (lo_F v 0) * pw (2 * j) * h2 ↑(fed (lo_F v 0) (lo_F v) (2 * j + 1)) ↑(fed (lo_F v 0) (lo_F v) (2 * j + 2)) + hmm.step (lo_F v 0) (lo_lab v) i fun m y => hmm.X (vec (kid (fed (lo_F v 0) (lo_F v)) m y)) m) ≤ ∑ i ∈ range lo_D, ↑(lo_m v i) / lo_mass v * (hmm.X (vec (lo_F v)) (lo_lab v) i + size (vec (lo_F v)) * if lo_F v 0 = 0 then 0 else hmm.beta i)
  refine le_trans ?_ (h.trans_eq (sum_congr rfl fun i _ => by rw [mass_eq, worth]; /-> i : ℕ;  x✝ : i ∈ range lo_D  ⊢ ↑(lo_m v i) / lo_mass v * (hmm.X (vec (lo_F v)) (lo_lab v) i + lo_mass v * if lo_F v 0 = 0 then 0 else hmm.beta i) = ↑(lo_m v i) * (hmm.X (vec (lo_F v)) (lo_lab v) i / lo_mass v) + … -/ split <;> simp [field]))
  --> ⊢ … ≤ ∑ i ∈ range lo_D, ↑(lo_m v i) / lo_mass v * (∑ j ∈ range 12, rate (lo_F v 0) * pw (2 * j) * h2 ↑(fed (lo_F v 0) (lo_F v) (2 * j + 1)) ↑(fed (lo_F v 0) (lo_F v) (2 * j + 2)) + hmm.step (lo_F v 0) (lo_lab v) i fun m y => hmm.X (vec (kid (fed (lo_F v 0) (lo_F v)) m y)) m)
  rw [sum_congr rfl fun i _ => mul_add (lo_m v i / lo_mass v) .., sum_add_distrib, ← sum_mul, ← sum_div]
  --> ⊢ … ≤ (∑ i ∈ range lo_D, ↑(lo_m v i)) / lo_mass v * … + ∑ x ∈ range lo_D, ↑(lo_m v x) / lo_mass v * hmm.step (lo_F v 0) (lo_lab v) x …
  refine add_le_add (congrArg₂ HMul.hMul rfl (sum_congr rfl fun j _ => ?_)).le ?_
  --> j : ℕ;  x✝ : j ∈ range 12
  --> ⊢ lo_merge (min (lo_F v 0) 1) j * lo_h2 (lo_pre v (2 * j + 1)) (lo_pre v (2 * j + 2)) = …
  · have this (a b : ℕ) : lo_h2 a b = h2 a b := by rw [lo_h2, h2_eq, Nat.cast_add, ite_eq_right_iff]; /-> ⊢ a = 0 ∨ b = 0 → 0 = (↑a + ↑b) * log (↑a + ↑b) - ↑a * log ↑a - ↑b * log ↑b -/ rintro (rfl | rfl) <;> simp
    rw [merge_eq, this]; /-> ⊢ rate (lo_F v 0) * pw (2 * j) * h2 ↑(lo_pre v (2 * j + 1)) ↑(lo_pre v (2 * j + 2)) = … -/ rfl
  --> ⊢ ∑ k ∈ range 6, (fun c => ∑ j ∈ range lo_D, lo_cw c * ↑(lo_moved (c / 2) j) * (∑ e ∈ range (lo_cnt c), kept c e j + ∑ k ∈ range (lo_cnt c - 1), lost c (k + 1) j)) (6 * v + k) ≤ ∑ x ∈ range lo_D, ↑(lo_m v x) / lo_mass v * hmm.step (lo_F v 0) (lo_lab v) x fun m y => hmm.X (vec (kid (fed (lo_F v 0) (lo_F v)) m y)) m
  simp only [Chain.step, mul_sum]
  rw [sum_comm_cycle]
  refine sum_le_sum fun k hk => (sum_le_sum fun j hj => ?_).trans_eq sum_comm
  --> k : ℕ;  hk : k ∈ range 6;  j : ℕ;  hj : j ∈ range lo_D
  --> ⊢ lo_cw (6 * v + k) * ↑(lo_moved ((6 * v + k) / 2) j) * (∑ e ∈ range (lo_cnt (6 * v + k)), kept (6 * v + k) e j + ∑ k_1 ∈ range (lo_cnt (6 * v + k) - 1), lost (6 * v + k) (k_1 + 1) j) ≤ ∑ y ∈ range lo_D, ↑(lo_m v y) / lo_mass v * (coef (lo_F v 0) (k / 2) * hmm.B (k / 2) y j * hmm.X (vec (kid (fed (lo_F v 0) (lo_F v)) (label (lo_lab v) (k / 2)) (k % 2))) (label (lo_lab v) (k / 2)) j)
  have hc : 6 * v + k < 6 * lo_S := by grind
  have d := ok.lo_positive.2.2.2 _ hc
  --> d : 0 < lo_den (6 * v + k)
  have w := cw_nonneg hc
  --> w : 0 ≤ lo_cw (6 * v + k)
  rw [mem_range] at hj
  --> hj : j < lo_D
  grw [split_le hc hj, moved_le hj]
  --> ⊢ (lo_cw (6 * v + k) * ∑ i ∈ range lo_D, lo_A ((6 * v + k) / 2 % 3) i j * ↑(lo_m ((6 * v + k) / 2 / 3) i)) * (↑(lo_den (6 * v + k)) * hmm.X (vec (lo_kid ((6 * v + k) / 6) (lo_clab (6 * v + k)) ((6 * v + k) % 2))) (lo_clab (6 * v + k)) j) ≤ …
  · simp only [lo_cw, lo_clab, Nat.div_div_eq_div_mul, Nat.reduceMul, six hk, mul_sum, sum_mul]
    --> ⊢ ∑ i ∈ range lo_D, lo_coef (lo_F v 0) (k / 2) / (lo_mass v * ↑(lo_den (6 * v + k))) * (lo_A (k / 2) i j * ↑(lo_m v i)) * (↑(lo_den (6 * v + k)) * hmm.X (vec (lo_kid v (lo_label (lo_lab v) (k / 2)) (k % 2))) (lo_label (lo_lab v) (k / 2)) j) ≤ …
    refine (sum_congr rfl fun i hi => ?_).le
    --> i : ℕ;  hi : i ∈ range lo_D
    --> ⊢ … = ↑(lo_m v i) / lo_mass v * (coef (lo_F v 0) (k / 2) * hmm.B (k / 2) i j * …)
    rw [hmm_B (by grind) (mem_range.1 hi) hj]
    --> ⊢ … = ↑(lo_m v i) / lo_mass v * (coef (lo_F v 0) (k / 2) * lo_A (k / 2) i j * …)
    field_simp
    --> ⊢ lo_coef (lo_F v 0) (k / 2) * lo_A (k / 2) i j * ↑(lo_m v i) * … = lo_A (k / 2) i j * ↑(lo_m v i) * coef (lo_F v 0) (k / 2) * …
    rw [show lo_coef = coef from rfl, show lo_label = label from rfl, show lo_kid v = kid (fed (lo_F v 0) (lo_F v)) from rfl]
    --> ⊢ coef (lo_F v 0) (k / 2) * lo_A (k / 2) i j * ↑(lo_m v i) * … = lo_A (k / 2) i j * ↑(lo_m v i) * coef (lo_F v 0) (k / 2) * hmm.X (vec (kid (fed (lo_F v 0) (lo_F v)) (label (lo_lab v) (k / 2)) (k % 2))) (label (lo_lab v) (k / 2)) j
    ring
  --> ⊢ 0 ≤ ↑(lo_den (6 * v + k)) * hmm.X (vec (lo_kid ((6 * v + k) / 6) (lo_clab (6 * v + k)) ((6 * v + k) % 2))) (lo_clab (6 * v + k)) j
  · exact mul_nonneg (by simp) (hmm.X_mem hj (vec_nonneg _) _).1

theorem inflow_le (hj : j < lo_D) : ∑ v ∈ range lo_S, lo_m v j * (worth v j / lo_mass v) ≤
    8 * lo_lack j + ∑ c ∈ range (6 * lo_S), lo_cw c * lo_moved (c / 2) j * ∑ e ∈ range (lo_cnt c), kept c e j := by
  let t (s) := lo_mul (lo_w s) (lo_moved (lo_from s / 2) j)
  have m (v) (h : v ∈ range lo_S) := ok.lo_positive.2.2.1 v (mem_range.1 h)
  --> m : ∀ v ∈ range lo_S, 0 < lo_mass v
  have y (v h) := div_nonneg (worth_mem hj v).1 (m v h).le
  --> y : ∀ v ∈ range lo_S, 0 ≤ worth v j / lo_mass v
  trans 8 * lo_lack j + ∑ v ∈ range lo_S, ∑ e ∈ range (lo_indeg v), t (lo_in v + e) * (worth v j / lo_mass v)
  --> ⊢ … ≤ 8 * ↑(lo_lack j) + ∑ v ∈ range lo_S, ∑ e ∈ range (lo_indeg v), ↑(t (lo_in v + e)) * (worth v j / lo_mass v)
  · rw [show lo_lack j = ∑ v ∈ range lo_S, (lo_m v j - ∑ e ∈ range (lo_indeg v), t (lo_in v + e)) from
      sum_congr rfl fun v _ => ite_eq_right_iff.2 fun h => by rw [h, Nat.zero_sub],
      Nat.cast_sum, mul_sum, ← sum_add_distrib]
    --> ⊢ … ≤ ∑ x ∈ range lo_S, (8 * ↑(lo_m x j - ∑ e ∈ range (lo_indeg x), t (lo_in x + e)) + ∑ e ∈ range (lo_indeg x), ↑(t (lo_in x + e)) * (worth x j / lo_mass x))
    refine sum_le_sum fun v h => ?_
    --> v : ℕ;  h : v ∈ range lo_S
    --> ⊢ … ≤ 8 * ↑(lo_m v j - ∑ e ∈ range (lo_indeg v), t (lo_in v + e)) + ∑ e ∈ range (lo_indeg v), ↑(t (lo_in v + e)) * (worth v j / lo_mass v)
    grw [← sum_mul, mul_comm 8, ← (div_le_iff₀ (m v h)).2 (worth_mem hj v).2, ← add_mul]
    --> ⊢ … ≤ (… + ∑ i ∈ range (lo_indeg v), ↑(t (lo_in v + i))) * (worth v j / lo_mass v)
    exact mul_le_mul_of_nonneg_right (mod_cast le_tsub_add) (y v h)
  --> ⊢ 8 * ↑(lo_lack j) + ∑ v ∈ range lo_S, ∑ e ∈ range (lo_indeg v), ↑(t (lo_in v + e)) * (worth v j / lo_mass v) ≤ …
  simp only [mul_sum, sum_sigma', add_le_add_iff_left]
  --> ⊢ ∑ x ∈ (range lo_S).sigma fun a => range (lo_indeg a), ↑(t (lo_in x.fst + x.snd)) * (worth x.fst j / lo_mass x.fst) ≤ ∑ x ∈ (range (6 * lo_S)).sigma fun a => range (lo_cnt a), lo_cw x.fst * ↑(lo_moved (x.fst / 2) j) * kept x.fst x.snd j
  have l (x : (_ : ℕ) × ℕ) (h : x ∈ (range lo_S).sigma (range <| lo_indeg ·)) :=
    ok.lo_links _ (mem_range.1 (mem_sigma.1 h).1) _ (mem_range.1 (mem_sigma.1 h).2)
  --> l : ∀ x ∈ (range lo_S).sigma fun x => range (lo_indeg x), lo_linked x.fst x.snd = 1
  simp only [lo_linked, one_ne_zero.ite_eq_left_iff] at l
  refine sum_inj (fun x => ⟨lo_from (lo_in x.1 + x.2), lo_edge (lo_in x.1 + x.2) - lo_off (lo_from (lo_in x.1 + x.2))⟩)
    (Set.LeftInvOn.injOn (f₁' := fun x => ⟨lo_dst (lo_off x.1 + x.2), lo_rank (lo_off x.1 + x.2)⟩) fun x h => by simp [l x h])
    (fun x h => by simp [l x h]) (fun x h => ?_) fun x h => ?_
  --> x : (_ : ℕ) × ℕ;  h : x ∈ (range lo_S).sigma fun a => range (lo_indeg a)  ⊢ (long)
  · obtain ⟨-, -, a, -, b⟩ := l x h
    --> a : lo_dst (lo_off (lo_from (lo_in x.fst + x.snd)) + (lo_edge (lo_in x.fst + x.snd) - lo_off (lo_from (lo_in x.fst + x.snd)))) = x.fst
    --> b : ↑(lo_w (lo_in x.fst + x.snd)) ≤ 18446744073709551616 * (lo_cw (lo_from (lo_in x.fst + x.snd)) * ↑(lo_lam (lo_off (lo_from (lo_in x.fst + x.snd)) + (lo_edge (lo_in x.fst + x.snd) - lo_off (lo_from (lo_in x.fst + x.snd))))) * lo_mass x.fst)
    --> ⊢ (long)
    have := m _ (mem_sigma.1 h).1
    --> this : 0 < lo_mass x.fst  ⊢ (long)
    have := y _ (mem_sigma.1 h).1
    --> this : 0 ≤ worth x.fst j / lo_mass x.fst  ⊢ (long)
    simp only [t, kept, a]
    --> ⊢ ↑(lo_mul (lo_w (lo_in x.fst + x.snd)) (lo_moved (lo_from (lo_in x.fst + x.snd) / 2) j)) * (worth x.fst j / lo_mass x.fst) ≤ lo_cw (lo_from (lo_in x.fst + x.snd)) * ↑(lo_moved (lo_from (lo_in x.fst + x.snd) / 2) j) * (↑(lo_lam (lo_off (lo_from (lo_in x.fst + x.snd)) + (lo_edge (lo_in x.fst + x.snd) - lo_off (lo_from (lo_in x.fst + x.snd))))) * worth x.fst j)
    grw [(mul_near ..).1, b]
    --> ⊢ 18446744073709551616 * (… * … * lo_mass x.fst) * ↑(lo_moved (lo_from (lo_in x.fst + x.snd) / 2) j) / 2 ^ 64 * (worth x.fst j / lo_mass x.fst) ≤ lo_cw (lo_from (lo_in x.fst + x.snd)) * ↑(lo_moved (lo_from (lo_in x.fst + x.snd) / 2) j) * (↑(lo_lam (lo_off (lo_from (lo_in x.fst + x.snd)) + (lo_edge (lo_in x.fst + x.snd) - lo_off (lo_from (lo_in x.fst + x.snd))))) * worth x.fst j)
    field_simp; /-> ⊢ 18446744073709551616 * … * … * … * worth x.fst j ≤ … * … * ↑(lo_moved (lo_from (lo_in x.fst + x.snd) / 2) j) * 2 ^ 64 * worth x.fst j -/ linarith
  --> x : (_ : ℕ) × ℕ;  h : x ∈ (range (6 * lo_S)).sigma fun a => range (lo_cnt a)
  --> ⊢ 0 ≤ lo_cw x.fst * ↑(lo_moved (x.fst / 2) j) * kept x.fst x.snd j
  · have := cw_nonneg (mem_range.1 (mem_sigma.1 h).1)
    --> this : 0 ≤ lo_cw x.fst
    exact mul_nonneg (by positivity) (mul_nonneg (by simp) (worth_mem hj _).1)

theorem over_le (hi : i < lo_D) : ∑ v ∈ range lo_S, (if lo_F v 0 = 0 then 0 else lo_m v i : ℕ) * hmm.beta i ≤
    9223372036854775808 * lo_Q * (hmm.p i * hmm.beta i) + 1 / 4 * lo_over i := by
  obtain ⟨a, b⟩ := hmm.beta_mem hi
  --> a : 0 ≤ hmm.beta i;  b : hmm.beta i ≤ 1 / 4
  grw [← sum_mul, ← Nat.cast_sum, show _ ≤ lo_over i + _ from le_tsub_add, Nat.cast_add, Nat.cast_mul, pi_le]
  --> ⊢ (↑(lo_over i) + ↑lo_Q * (2 ^ 63 * hmm.p i)) * hmm.beta i ≤ …
  nlinarith [(lo_over i).cast_nonneg (α := ℝ)]

theorem scale_nonneg : 0 ≤ lo_scale := div_nonneg ok.lo_positive.2.1.le (by positivity)

theorem bets_ok (hc : c < 6 * lo_S) (k) : Gain (lo_bets c k) (lo_scale * lo_cw c * ∑ j ∈ range lo_D, lo_moved (c / 2) j * lost c k j) := by
  let t := lo_val (lo_off c + k) / 512 + 1
  have hn : c / 2 < 3 * lo_S := by omega
  obtain ⟨B, f, l⟩ := walk_ok 200 (lo_clab c) (lo_start c t) (lo_piece c k) (fun p => ∑ e ∈ range k, lo_piece c e p) _
    (Nat.add_lt_add_left hn _) 1 ok.lo_words.1 one_pos
  --> B : ℝ
  --> f : Fair (walk 200 (lo_clab c) (6 * lo_D + c / 2) 1 (lo_start c t) (lo_piece c k) fun p => ∑ e ∈ range k, lo_piece c e p) B
  --> l : ↑(lo_P (6 * lo_D + c / 2) 1) * B ≤ (given (6 * lo_D + c / 2) 1) (hmm.J (vec (lo_piece c k)) (vec fun p => ∑ e ∈ range k, lo_piece c e p) (lo_clab c))
  have := scale_nonneg; have := cw_nonneg hc
  --> this✝ : 0 ≤ lo_scale;  this : 0 ≤ lo_cw c
  have w : 0 ≤ lo_scale * lo_cw c / t * (65536 / (max (lo_norm (c / 2)) 1 : ℕ) * lo_P (6 * lo_D + c / 2) 1) := by positivity
  have := Gain.sum (n := t) fun _ _ =>
    Fair.gain ⟨fun d => mul_nonneg w (f.1 d), f.2.const_mul w⟩ (lo_val (lo_off c + k) * lo_tree_worth / (512 * t))
  refine Gain.le (by exact this) ?_
  --> ⊢ ∑ i ∈ range t, lo_scale * lo_cw c / ↑t * (65536 / ↑(max (lo_norm (c / 2)) 1) * ↑(lo_P (6 * lo_D + c / 2) 1)) * B ≤ lo_scale * lo_cw c * …
  grw [← given_slot (f := lost c k) hn fun j hj => hmm.J_nonneg hj (vec_nonneg _) (vec_nonneg _) _, ← show _ ≤ given _ 1 (lost c k) from l,
    sum_const, card_range, nsmul_eq_mul]
  --> ⊢ ↑t * (… * B) ≤ lo_scale * lo_cw c * (65536 / ↑(max (lo_norm (c / 2)) 1) * (↑(lo_P (6 * lo_D + c / 2) 1) * B))
  have : 0 < t := Nat.succ_pos _
  apply le_of_eq; /-> ⊢ ↑t * (lo_scale * lo_cw c / ↑t * (65536 / ↑(max (lo_norm (c / 2)) 1) * ↑(lo_P (6 * lo_D + c / 2) 1)) * B) = lo_scale * lo_cw c * (65536 / ↑(max (lo_norm (c / 2)) 1) * (↑(lo_P (6 * lo_D + c / 2) 1) * B)) -/ field_simp

theorem splits_ok (hc : c < 6 * lo_S) : Gain (fun d => ∑ k ∈ range (lo_cnt c - 1), lo_bets c (k + 1) (part d k))
    (lo_scale * ∑ j ∈ range lo_D, lo_cw c * lo_moved (c / 2) j * ∑ k ∈ range (lo_cnt c - 1), lost c (k + 1) j) := by
  refine (Gain.sum fun k _ => bets_ok hc (k + 1)).le ?_
  --> ⊢ ∑ i ∈ range (lo_cnt c - 1), lo_scale * lo_cw c * ∑ j ∈ range lo_D, ↑(lo_moved (c / 2) j) * lost c (i + 1) j ≤ lo_scale * …
  simp only [mul_sum, ← mul_assoc]
  --> ⊢ ∑ x ∈ range (lo_cnt c - 1), ∑ x_1 ∈ range lo_D, lo_scale * lo_cw c * ↑(lo_moved (c / 2) x_1) * lost c (x + 1) x_1 ≤ ∑ x ∈ range lo_D, ∑ x_1 ∈ range (lo_cnt c - 1), lo_scale * lo_cw c * ↑(lo_moved (c / 2) x) * lost c (x_1 + 1) x
  rw [sum_comm]

theorem ambiguity_ok : Gain lo_ambiguity (lo_unit * hmm.avg hmm.beta - lo_sure) := by
  refine (Gain.sum fun _ => splits_ok).le ?_
  --> ⊢ ∑ i ∈ range (6 * lo_S), lo_scale * ∑ j ∈ range lo_D, lo_cw i * ↑(lo_moved (i / 2) j) * ∑ k ∈ range (lo_cnt i - 1), lost i (k + 1) j ≤ lo_unit * hmm.avg hmm.beta - lo_sure
  have a := sum_le_sum fun v h => node_le (mem_range.1 h)
  --> a : ∑ i ∈ range lo_S, (lo_reward i + ∑ k ∈ range 6, (fun c => ∑ j ∈ range lo_D, lo_cw c * ↑(lo_moved (c / 2) j) * (∑ e ∈ range (lo_cnt c), kept c e j + ∑ k ∈ range (lo_cnt c - 1), lost c (k + 1) j)) (6 * i + k)) ≤ ∑ i ∈ range lo_S, ∑ i_1 ∈ range lo_D, (↑(lo_m i i_1) * (worth i i_1 / lo_mass i) + ↑(if lo_F i 0 = 0 then 0 else lo_m i i_1) * hmm.beta i_1)
  have b := sum_le_sum fun i h => add_le_add (inflow_le (mem_range.1 h)) (over_le (mem_range.1 h))
  --> b : ∑ i ∈ range lo_D, (∑ v ∈ range lo_S, ↑(lo_m v i) * (worth v i / lo_mass v) + ∑ v ∈ range lo_S, ↑(if lo_F v 0 = 0 then 0 else lo_m v i) * hmm.beta i) ≤ ∑ i ∈ range lo_D, (8 * ↑(lo_lack i) + ∑ c ∈ range (6 * lo_S), lo_cw c * ↑(lo_moved (c / 2) i) * ∑ e ∈ range (lo_cnt c), kept c e i + (9223372036854775808 * ↑lo_Q * (hmm.p i * hmm.beta i) + 1 / 4 * ↑(lo_over i)))
  rw [sum_add_distrib, ← sum_six fun c => ∑ j ∈ range lo_D, lo_cw c * lo_moved (c / 2) j *
    (∑ e ∈ range (lo_cnt c), kept c e j + ∑ k ∈ range (lo_cnt c - 1), lost c (k + 1) j), sum_comm (s := range lo_S)] at a
  --> a : ∑ x ∈ range lo_S, lo_reward x + ∑ z ∈ range (6 * lo_S), ∑ j ∈ range lo_D, lo_cw z * ↑(lo_moved (z / 2) j) * (∑ e ∈ range (lo_cnt z), kept z e j + ∑ k ∈ range (lo_cnt z - 1), lost z (k + 1) j) ≤ ∑ y ∈ range lo_D, ∑ x ∈ range lo_S, (↑(lo_m x y) * (worth x y / lo_mass x) + ↑(if lo_F x 0 = 0 then 0 else lo_m x y) * hmm.beta y)
  simp only [mul_add, sum_add_distrib, sum_comm (s := range lo_D) (t := range (6 * lo_S)), ← mul_sum] at a b
  have q : lo_scale * _ = lo_unit := div_mul_cancel₀ _ (by simp [ok.lo_positive.1.ne'])
  --> q : lo_scale * (9223372036854775808 * ↑lo_Q) = lo_unit
  rw [← mul_sum, lo_sure, ← q, Chain.avg, hmm_D]
  --> ⊢ lo_scale * ∑ i ∈ range (6 * lo_S), … ≤ lo_scale * (9223372036854775808 * ↑lo_Q) * ∑ i ∈ range lo_D, hmm.p i * hmm.beta i - (lo_scale * ∑ v ∈ range lo_S, lo_reward v - 8 * (lo_scale * ∑ i ∈ range lo_D, ↑(lo_lack i)) - (lo_scale * ∑ i ∈ range lo_D, ↑(lo_over i)) / 4)
  linarith [mul_le_mul_of_nonneg_left (add_le_add a b) scale_nonneg]

end
end Lo

end

section -- Lo.Main




open Base Numerics Chance in
theorem Lo.lower [Out.Ok] [ok : Graph.Ok] {b : ℝ} (h : (1 : ℝ) / 10 ^ 9 < law.real
    {d | 20.724 ≤ lo_sure + (lo_entropy (part d 0) + lo_ambiguity (part d 1)) - lo_unit * (b * Real.log 2 + HZ) ∧ True}) : Lower b := by
  simp only [and_true] at h
  --> h : 1 / 10 ^ 9 < law.real {d | …}
  have u := ok.lo_positive.2.1
  --> u : 0 < lo_unit
  have := ((((entropy_ok u).part 0).add (ambiguity_ok.part 1)).const_add lo_sure).final h
  --> this : lo_unit * (b * Real.log 2 + HZ) ≤ lo_sure + (lo_unit * hmm.root (9 + 36) + (lo_unit * hmm.avg hmm.beta - lo_sure))
  exact lower_iff.2 <| (hmm.rate_le (9 + 36)).trans' (le_of_mul_le_mul_left (by linarith) u)

theorem main : Facts → Lower (0.601794790720) :=
  fun h => have := h.ok; Lo.lower h.chance

end
```
